# Electron affinity of BeLiNH₂: bounds proved in Lean

## Problem

I want rigorous lower and upper bounds on the electron affinity of the molecule BeLiNH₂ (SMILES [Li][NH][BeH]), in hartree. That is the ground-state energy with 16 electrons minus that with 17, at the same positions of the nuclei. The Hamiltonian is the nonrelativistic Coulomb one, with fixed point nuclei, and each energy includes their repulsion. The Lean file below gives their positions in bohr. Each energy is the infimum over states of every spin, whether or not all the electrons are bound.

## Result

The exact value is between 0 and 1.8431.

## The claim in Lean 4

```lean
import Mathlib

open MeasureTheory

abbrev Space := EuclideanSpace ℝ (Fin 3)

/-- `N` quantum particles: their masses, their potential energy, and a condition on their wave function. -/
structure Particles (N : ℕ) where
  mass : Fin N → ℝ
  potential : (Fin N → Space) → ℝ
  Allowed : ((Fin N → Space) → ℝ) → Prop

def Particles.IsState {N : ℕ} (S : Particles N) (ψ : (Fin N → Space) → ℝ) : Prop :=
  ContDiff ℝ (⊤ : ℕ∞) ψ ∧ HasCompactSupport ψ ∧ S.Allowed ψ ∧ ∫ x, ψ x ^ 2 = 1

noncomputable def kinetic {N : ℕ} (mass : Fin N → ℝ) (ψ : (Fin N → Space) → ℝ)
    (x : Fin N → Space) : ℝ :=
  ∑ i, ∑ k, fderiv ℝ ψ x (Pi.single i (EuclideanSpace.single k 1)) ^ 2 / (2 * mass i)

noncomputable def Particles.energy {N : ℕ} (S : Particles N) (ψ : (Fin N → Space) → ℝ) : ℝ :=
  ∫ x, (kinetic S.mass ψ x + S.potential x * ψ x ^ 2)

noncomputable def Particles.groundEnergy {N : ℕ} (S : Particles N) : ℝ :=
  sInf (S.energy '' {ψ | S.IsState ψ})

/-- The Pauli principle for electrons, of which the first `up` have spin up and the rest spin down. -/
def Pauli {N : ℕ} (up : ℕ) (ψ : (Fin N → Space) → ℝ) : Prop :=
  ∀ i j : Fin N, i ≠ j → (i.val < up ↔ j.val < up) → ∀ x, ψ (x ∘ Equiv.swap i j) = -ψ x

/-- The Coulomb energy of electrons at `x`, among nuclei given as (charge, position). -/
noncomputable def coulomb {N : ℕ} (nuclei : List (ℝ × Space)) (x : Fin N → Space) : ℝ :=
  ∑ i, ((∑ j ∈ Finset.Iio i, 1 / ‖x i - x j‖) - (nuclei.map fun n => n.1 / ‖x i - n.2‖).sum)

/-- The Coulomb repulsion of the nuclei, with each pair counted once. -/
noncomputable def nuclearRepulsion : List (ℝ × Space) → ℝ
  | [] => 0
  | n :: rest => (rest.map fun m => n.1 * m.1 / ‖n.2 - m.2‖).sum + nuclearRepulsion rest

/-- `N` electrons, `up` of them with spin up, among fixed nuclei. -/
noncomputable def molecule (N up : ℕ) (nuclei : List (ℝ × Space)) : Particles N where
  mass _ := 1
  potential x := coulomb nuclei x + nuclearRepulsion nuclei
  Allowed := Pauli up

/-- The same particles, with a further condition on their wave function. -/
def Particles.restrict {N : ℕ} (S : Particles N) (P : ((Fin N → Space) → ℝ) → Prop) : Particles N :=
  { S with Allowed := fun ψ => S.Allowed ψ ∧ P ψ }

/-- The same particles, with `V` added to their potential energy. -/
def Particles.perturb {N : ℕ} (S : Particles N) (V : (Fin N → Space) → ℝ) : Particles N :=
  { S with potential := fun x => S.potential x + V x }

/-- The energy levels, by the min-max principle. They are counted from 0, with multiplicity. -/
noncomputable def Particles.level {N : ℕ} (S : Particles N) (k : ℕ) : ℝ :=
  sInf {E | ∃ ψ : Fin (k + 1) → (Fin N → Space) → ℝ, ∀ c : Fin (k + 1) → ℝ, ∑ a, c a ^ 2 = 1 →
    S.IsState (∑ a, c a • ψ a) ∧ S.energy (∑ a, c a • ψ a) ≤ E}

noncomputable def mean {N : ℕ} (f ψ : (Fin N → Space) → ℝ) : ℝ :=
  ∫ x, f x * ψ x ^ 2

/-- The value of `A` in the ground state, or its least value if there are several: the lower limit of
`A ψ` as the energy of `ψ` tends to the lowest. -/
noncomputable def Particles.groundValue {N : ℕ} (S : Particles N) (A : ((Fin N → Space) → ℝ) → ℝ) : ℝ :=
  sSup {a | ∃ ε > 0, ∀ ψ, S.IsState ψ → S.energy ψ ≤ S.groundEnergy + ε → a ≤ A ψ}

noncomputable def nuclei : List (ℝ × Space) :=
  [(3, !₂[3.078, 1.452, 0]), (7, !₂[0.45, -0.647, 0]), (4, !₂[-2.193, 0.302, 0]),
   (1, !₂[0.812, -2.544, 0]), (1, !₂[-4.422, 1.505, 0])]

noncomputable def quantity : ℝ :=
  (molecule 16 8 nuclei).groundEnergy
    - (molecule 17 9 nuclei).groundEnergy

def Claim (bound : ℝ) : Prop :=
  bound ≤ quantity
```

## Numerical facts

These assertions were checked in ball arithmetic. The proof assumes them, as the proposition `Facts` about exact real numbers, with their definitions in the namespace `Numerics`. A body of `...` stands for an array in the certificate.

```python
bits = 64
def cnt(q: Nat) -> Nat: ...
def off(q: Nat) -> Nat: ...
def nterm() -> Nat: ...
def nnode() -> Nat: ...
def kid(i: Nat) -> Nat: ...
def cel(i: Nat) -> Nat: ...
def ncell() -> Nat: ...
def nv() -> Nat: ...
def vid(c: Nat, s: Nat, a: Nat) -> Nat: ...
def vF(i: Nat, k: Nat) -> Nat: ...
def vu(i: Nat) -> Nat: ...
def vw(i: Nat) -> Nat: ...
def vp(i: Nat, k: Nat) -> Nat: ...
def vS(i: Nat) -> Nat: ...
def vg(i: Nat) -> Nat: ...
def sqt(i: Nat) -> Nat: ...
def nstep() -> Nat: ...
def knot(k: Nat) -> Nat: ...
def nleaf() -> Nat: ...
def lnode(j: Nat) -> Nat: ...
def lidx(i: Nat) -> Nat: ...
def nint() -> Nat: ...
def ik(v: Nat) -> Nat: ...
def ncls() -> Nat: ...
def ncld() -> Nat: ...
def cof(q: Nat) -> Nat: ...
def ccn(q: Nat) -> Nat: ...
def cst(e: Nat) -> Nat: ...
def cln(e: Nat) -> Nat: ...
def ncol() -> Nat: ...
def colid(i: Nat) -> Nat: ...
def cx(c: Nat, k: Nat) -> Nat: ...
def iz(i: Nat) -> Nat: ...
def cbeg(c: Nat) -> Nat: ...
def clen(c: Nat) -> Nat: ...
def tc(u: Nat) -> Real: ...
def ta(u: Nat) -> Real: ...
def tx(u: Nat, k: Nat) -> Real: ...
def no(i: Nat, k: Nat) -> Real: ...
def nh(i: Nat) -> Real: ...
def co(c: Nat, k: Nat) -> Real: ...
def ch(c: Nat) -> Real: ...
def cw(c: Nat, a: Nat) -> Real: ...
def cu(c: Nat, a: Nat) -> Real: ...
def clo(c: Nat) -> Real: ...
def crat(c: Nat) -> Real: ...
def mu() -> Real: ...
def rr(k: Nat, i: Nat) -> Real: ...
def rv(k: Nat, i: Nat) -> Real: ...
def rsl(k: Nat, i: Nat) -> Real: ...
def bnd() -> Real: ...
def ilo(v: Nat) -> Real: ...
def ilen(v: Nat) -> Real: ...
def nuc(j: Nat, k: Nat) -> Real:
    return ((3.078) if j==0 else (0.45) if j==1 else (-2.193) if j==2 else (0.812) if j==3 else (-4.422)) if k==0 else ((1.452) if j==0 else (-0.647) if j==1 else (0.302) if j==2 else (-2.544) if j==3 else (1.505)) if k==1 else (0)
def chg(j: Nat) -> Real:
    return (3.0) if j==0 else (7.0) if j==1 else (4.0) if j==2 else (1.0) if j==3 else (1.0)
def cen(u: Nat, k: Nat) -> Real:
    return 0 if k==2 else nuc(u//8%3,k) if u<48 else tx(u,k)
def herm(n: Nat, u: Real, b: Real) -> Real:
    return (1) if n==0 else (u) if n==1 else (u*u+b) if n==2 else (u*(u*u+3*b)) if n==3 else (u*u*(u*u+6*b)+3*b*b) if n==4 else (u*(u*u*(u*u+10*b)+15*b*b)) if n==5 else (u*u*(u*u*(u*u+15*b)+45*b*b)+15*b*b*b)
def dl(k: Nat, l: Nat, n: Nat) -> Nat:
    return n if k==l else 0
def bit(a: Nat, k: Nat) -> Nat:
    return a//2**k%2
def lin(a: Nat, k: Nat, t: Real) -> Real:
    return 1-t if bit(a,k)==0 else t
def lam(a: Nat, x: Real, y: Real, z: Real) -> Real:
    return lin(a,0,x)*lin(a,1,y)*lin(a,2,z)
def bern(j: Nat, a: Real, b: Real, c: Real, d: Real) -> Real:
    return (a) if j==0 else ((18*b-5*a-9*c+2*d)/6) if j==1 else ((18*c-5*d-9*b+2*a)/6) if j==2 else (d)
def bell(n: Nat, a: Real, b: Real, c: Real, d: Real) -> Real:
    return (1) if n==0 else (a) if n==1 else (a*a+b) if n==2 else (a*a*a+3*a*b+c) if n==3 else (a*a*a*a+6*a*a*b+3*b*b+4*a*c+d)
def cd(c: Nat, j: Nat, a: Nat) -> Real:
    return (-cw(c,a)) if j==0 else (cu(c,a)-mu()) if j==1 else (0.995) if j==2 else (0.000001)
def sgn(s: Nat, k: Nat) -> Real:
    return -1.0 if s==1 and k==2 else 1.0
def rF(i: Nat, k: Nat) -> Real:
    return (real(vF(i,k))-8388608)/1048576
def ru(i: Nat) -> Real:
    return (real(vu(i))-9007199254740992+8388608*sum(real(vF(i,k))-4194304 for k in range(48)))/1099511627776
def rU(i: Nat) -> Real:
    return 16*ru(i)-sum(rF(i,k)**2 for k in range(48))/2
def rW(i: Nat) -> Real:
    return real(vw(i))/18014398509481984
def rP(i: Nat, k: Nat) -> Real:
    return real(vp(i,k))/16384-64
def rS(i: Nat) -> Real:
    return real(vS(i))/268435456
def rG(i: Nat) -> Real:
    return real(vg(i))/16384
def root(d: Nat) -> Nat:
    a=sqt(d//4096) if d<268435456 else sqt(d//1048576)*16 if d<68719476736 else sqt(d//268435456)*256
    return (a+d//a)//2+1
def df(a: Nat, b: Nat) -> Nat:
    return (a-b+(b-a))*(a-b+(b-a))
def kn(i: Nat, j: Nat) -> Nat:
    return sum(vF(i,k)*vF(j,k) for k in range(48))+vu(i)+vu(j)-18014398509481984
def wq(q: Nat, S: Nat) -> Nat:
    return q if 25*S<=q*q else root(25*S)
def ok2(K: Nat, w: Nat, d: Nat, g: Nat, S: Nat, r: Nat, q: Nat) -> Nat:
    return 0 if d<=r*r and r+g<=q and 25*S<=q*q and 0<q and K<=w//(q+(2*S*q//(q*q-2*S)+1)) else 1
def ok1(K: Nat, w: Nat, d: Nat, g: Nat, S: Nat) -> Nat:
    r=root(d)
    return ok2(K,w,d,g,S,r,wq(r+g,S))
def pok(i: Nat, j: Nat) -> Nat:
    return ok1(kn(i,j),vw(i)+vw(j),sum(df(vp(i,k),vp(j,k)) for k in range(3)),max(vg(i),vg(j)),vS(i)+vS(j))
def cut(x: Nat) -> Nat:
    return x-18014398509481984
def pkk(a0: Nat,a1: Nat,a2: Nat,a3: Nat,a4: Nat,a5: Nat,a6: Nat,a7: Nat,a8: Nat,a9: Nat,a10: Nat,a11: Nat,a12: Nat,a13: Nat,a14: Nat,a15: Nat,a16: Nat,a17: Nat,a18: Nat,a19: Nat,a20: Nat,a21: Nat,a22: Nat,a23: Nat,a24: Nat,a25: Nat,a26: Nat,a27: Nat,a28: Nat,a29: Nat,a30: Nat,a31: Nat,a32: Nat,a33: Nat,a34: Nat,a35: Nat,a36: Nat,a37: Nat,a38: Nat,a39: Nat,a40: Nat,a41: Nat,a42: Nat,a43: Nat,a44: Nat,a45: Nat,a46: Nat,a47: Nat,a48: Nat,a49: Nat,a50: Nat,a51: Nat,a52: Nat,a53: Nat,a54: Nat,b0: Nat,b1: Nat,b2: Nat,b3: Nat,b4: Nat,b5: Nat,b6: Nat,b7: Nat,b8: Nat,b9: Nat,b10: Nat,b11: Nat,b12: Nat,b13: Nat,b14: Nat,b15: Nat,b16: Nat,b17: Nat,b18: Nat,b19: Nat,b20: Nat,b21: Nat,b22: Nat,b23: Nat,b24: Nat,b25: Nat,b26: Nat,b27: Nat,b28: Nat,b29: Nat,b30: Nat,b31: Nat,b32: Nat,b33: Nat,b34: Nat,b35: Nat,b36: Nat,b37: Nat,b38: Nat,b39: Nat,b40: Nat,b41: Nat,b42: Nat,b43: Nat,b44: Nat,b45: Nat,b46: Nat,b47: Nat,b48: Nat,b49: Nat,b50: Nat,b51: Nat,b52: Nat,b53: Nat,b54: Nat) -> Nat:
    return ok1(cut(a0*b0+a1*b1+a2*b2+a3*b3+a4*b4+a5*b5+a6*b6+a7*b7+a8*b8+a9*b9+a10*b10+a11*b11+a12*b12+a13*b13+a14*b14+a15*b15+a16*b16+a17*b17+a18*b18+a19*b19+a20*b20+a21*b21+a22*b22+a23*b23+a24*b24+a25*b25+a26*b26+a27*b27+a28*b28+a29*b29+a30*b30+a31*b31+a32*b32+a33*b33+a34*b34+a35*b35+a36*b36+a37*b37+a38*b38+a39*b39+a40*b40+a41*b41+a42*b42+a43*b43+a44*b44+a45*b45+a46*b46+a47*b47+a48+b48),a49+b49,df(a52,b52)+df(a53,b53)+df(a54,b54),max(a50,b50),a51+b51)
def prow(a: Nat, b: Nat, c: Nat, o: Nat, n: Nat) -> Nat:
    a0=vF(a,0)
    a1=vF(a,1)
    a2=vF(a,2)
    a3=vF(a,3)
    a4=vF(a,4)
    a5=vF(a,5)
    … (41 more lines like those above)
    a47=vF(a,47)
    a48=vu(a)
    a49=vw(a)
    a50=vg(a)
    a51=vS(a)
    a52=vp(a,0)
    a53=vp(a,1)
    a54=vp(a,2)
    b0=vF(b,0)
    b1=vF(b,1)
    b2=vF(b,2)
    b3=vF(b,3)
    b4=vF(b,4)
    b5=vF(b,5)
    … (41 more lines like those above)
    b47=vF(b,47)
    b48=vu(b)
    b49=vw(b)
    b50=vg(b)
    b51=vS(b)
    b52=vp(b,0)
    b53=vp(b,1)
    b54=vp(b,2)
    c0=vF(c,0)
    c1=vF(c,1)
    c2=vF(c,2)
    c3=vF(c,3)
    c4=vF(c,4)
    c5=vF(c,5)
    … (41 more lines like those above)
    c47=vF(c,47)
    c48=vu(c)
    c49=vw(c)
    c50=vg(c)
    c51=vS(c)
    c52=vp(c,0)
    c53=vp(c,1)
    c54=vp(c,2)
    def one(j: Nat) -> Nat:
        j0=vF(j,0)
        j1=vF(j,1)
        j2=vF(j,2)
        … (the rest is unrolled code or a table)
def rsum(o: Nat, k: Nat, b: Real, r: Real) -> Real:
    return sum(tc(o+8*k+j)*exp(-(ta(8*k+j)-b)*r**2) for j in range(8))
def gvol(a: Real) -> Real:
    return pi/a*sqrt(pi/a)
def nz(k: Nat) -> Real:
    return sum(tc(8*k+j)*gvol(ta(8*k+j)) for j in range(8))
def ovl(u: Nat, v: Nat) -> Real:
    return tc(u)*tc(v)*(exp(-(ta(u)*ta(v)/(ta(u)+ta(v)))*sum((cen(u,k)-cen(v,k))**2 for k in range(3)))*gvol(ta(u)+ta(v)))
def trc(k: Nat) -> Real:
    return (sum(ovl(8*k+j,off(8+k)+t) for j in range(8) for t in range(cnt(8+k)))+0.000001*nz(k))/nz(k)
def tail(q: Nat, r: Real) -> Real:
    return sum(abs(tc(off(q)+t))*((1+8*ta(off(q)+t))*exp(-ta(off(q)+t)*r/2)) for t in range(cnt(q)))
# Plain versions of the tables of "leaf", for the proof to name.
def hh(i: Nat, z: Nat) -> Real:
    return nh(i)/2
def mid(i: Nat, k: Nat) -> Real:
    return no(i,k)+hh(i,0)
def nod(i: Nat, k: Nat, a: Nat) -> Real:
    return no(i,k)+nh(i)*(real(a)/3)
def em(i: Nat, u: Nat, k: Nat) -> Real:
    return exp(-ta(u)*(mid(i,k)-cen(u,k))**2)
def um(i: Nat, u: Nat, k: Nat) -> Real:
    return -2*ta(u)*(mid(i,k)-cen(u,k))
def bb(i: Nat, u: Nat) -> Real:
    return -2*ta(u)
def gm(i: Nat, u: Nat, k: Nat, n: Nat) -> Real:
    return herm(n,um(i,u,k),bb(i,u))*em(i,u,k)
def gm0(i: Nat, u: Nat, n: Nat) -> Real:
    return tc(u)*gm(i,u,0,n)
def eb(i: Nat, u: Nat, k: Nat) -> Real:
    return exp(-ta(u)*max(abs(mid(i,k)-cen(u,k))-hh(i,0),0)**2)
def ub(i: Nat, u: Nat, k: Nat) -> Real:
    return 2*ta(u)*(abs(mid(i,k)-cen(u,k))+hh(i,0))
def gb(i: Nat, u: Nat, k: Nat, n: Nat) -> Real:
    return herm(n,ub(i,u,k),abs(bb(i,u)))*eb(i,u,k)
def gb0(i: Nat, u: Nat, n: Nat) -> Real:
    return abs(tc(u))*gb(i,u,0,n)
def en(i: Nat, u: Nat, k: Nat, a: Nat) -> Real:
    return exp(-ta(u)*(nod(i,k,a)-cen(u,k))**2)
def un(i: Nat, u: Nat, k: Nat, a: Nat) -> Real:
    return bb(i,u)*(nod(i,k,a)-cen(u,k))
def gn(i: Nat, k: Nat, n: Nat, a: Nat, u: Nat) -> Real:
    return herm(n,un(i,u,k,a),bb(i,u))*en(i,u,k,a)
def gn0(i: Nat, n: Nat, a: Nat, u: Nat) -> Real:
    return tc(u)*gn(i,0,n,a,u)
def cv(i: Nat, q: Nat, a: Nat, b: Nat, c: Nat) -> Real:
    return sum(gm0(i,off(q)+t,a)*gm(i,off(q)+t,1,b)*gm(i,off(q)+t,2,c) for t in range(cnt(q)))
def b6(i: Nat, q: Nat, a: Nat, b: Nat) -> Real:
    return sum(gb0(i,off(q)+t,a)*gb(i,off(q)+t,1,b)*gb(i,off(q)+t,2,6-a-b) for t in range(cnt(q))) if a+b<=6 else 0
def ac5(i: Nat, q: Nat, a: Nat, b: Nat) -> Real:
    return abs(cv(i,q,a,b,5-a-b)) if a+b<=5 else 0
def ty5(i: Nat, q: Nat, a: Nat, b: Nat, j: Nat) -> Real:
    return ac5(i,q,a,b)+hh(i,0)/(real(j)+1)*(b6(i,q,a+1,b)+b6(i,q,a,b+1)+b6(i,q,a,b)) if a+b<=5 else 0
def ac4(i: Nat, q: Nat, a: Nat, b: Nat) -> Real:
    return abs(cv(i,q,a,b,4-a-b)) if a+b<=4 else 0
def ty4(i: Nat, q: Nat, a: Nat, b: Nat, j: Nat) -> Real:
    return ac4(i,q,a,b)+hh(i,0)/(real(j)+1)*(ty5(i,q,a+1,b,j+1)+ty5(i,q,a,b+1,j+1)+ty5(i,q,a,b,j+1)) if a+b<=4 else 0
def ac3(i: Nat, q: Nat, a: Nat, b: Nat) -> Real:
    return abs(cv(i,q,a,b,3-a-b)) if a+b<=3 else 0
def ty3(i: Nat, q: Nat, a: Nat, b: Nat, j: Nat) -> Real:
    return ac3(i,q,a,b)+hh(i,0)/(real(j)+1)*(ty4(i,q,a+1,b,j+1)+ty4(i,q,a,b+1,j+1)+ty4(i,q,a,b,j+1)) if a+b<=3 else 0
def ac2(i: Nat, q: Nat, a: Nat, b: Nat) -> Real:
    return abs(cv(i,q,a,b,2-a-b)) if a+b<=2 else 0
def ty2(i: Nat, q: Nat, a: Nat, b: Nat, j: Nat) -> Real:
    return ac2(i,q,a,b)+hh(i,0)/(real(j)+1)*(ty3(i,q,a+1,b,j+1)+ty3(i,q,a,b+1,j+1)+ty3(i,q,a,b,j+1)) if a+b<=2 else 0
def ac1(i: Nat, q: Nat, a: Nat, b: Nat) -> Real:
    return abs(cv(i,q,a,b,1-a-b)) if a+b<=1 else 0
def ty1(i: Nat, q: Nat, a: Nat, b: Nat, j: Nat) -> Real:
    return ac1(i,q,a,b)+hh(i,0)/(real(j)+1)*(ty2(i,q,a+1,b,j+1)+ty2(i,q,a,b+1,j+1)+ty2(i,q,a,b,j+1)) if a+b<=1 else 0
def ac0(i: Nat, q: Nat, a: Nat, b: Nat) -> Real:
    return abs(cv(i,q,a,b,0-a-b)) if a+b<=0 else 0
def ty0(i: Nat, q: Nat, a: Nat, b: Nat, j: Nat) -> Real:
    return ac0(i,q,a,b)+hh(i,0)/(real(j)+1)*(ty1(i,q,a+1,b,j+1)+ty1(i,q,a,b+1,j+1)+ty1(i,q,a,b,j+1)) if a+b<=0 else 0
def bt(i: Nat, q: Nat, n: Nat, a: Nat, b: Nat, j: Nat) -> Real:
    return (ty0(i,q,a,b,j)) if n==0 else (ty1(i,q,a,b,j)) if n==1 else (ty2(i,q,a,b,j)) if n==2 else (ty3(i,q,a,b,j)) if n==3 else (ty4(i,q,a,b,j)) if n==4 else (ty5(i,q,a,b,j)) if n==5 else (b6(i,q,a,b))
def bl(i: Nat, q: Nat, n: Nat, a: Nat, b: Nat) -> Real:
    return bt(i,q,n,a,b,0)
def b1(i: Nat, q: Nat, a: Nat, b: Nat) -> Real:
    return bl(i,q,1,a,b)
def mg(i: Nat, q: Nat, l: Nat, m: Nat, k: Nat, n: Nat) -> Real:
    return bl(i,q,m+n,dl(l,0,m)+dl(k,0,n),dl(l,1,m)+dl(k,1,n))
def me(i: Nat, q: Nat, k: Nat, n: Nat) -> Real:
    return exp((4*real(q)-2)*cv(i,q,0,0,0)+2*(hh(i,0)*(b1(i,q,1,0)+b1(i,q,0,1)+b1(i,q,0,0))))*bell(n,2*mg(i,q,0,0,k,1),2*mg(i,q,0,0,k,2),2*mg(i,q,0,0,k,3),2*mg(i,q,0,0,k,4))
def pb(i: Nat, j: Nat) -> Real:
    return 1/sqrt(sum(max(abs(mid(i,k)-nuc(j,k))-hh(i,0),0)**2 for k in range(3))+0.0001**2)
def mq(i: Nat, q: Nat, k: Nat, n: Nat) -> Real:
    return sum(sum(choose(n,r)*mg(i,q,l,1,k,r)*mg(i,q,l,1,k,n-r) for r in range(n+1)) for l in range(3))
def mth(i: Nat, q: Nat, k: Nat, n: Nat) -> Real:
    return sum(choose(n,r)*mg(i,q,0,0,k,r)*me(i,0,k,n-r) for r in range(n+1))
def ml(i: Nat, k: Nat, n: Nat) -> Real:
    return (abs(bnd()) if n==0 else 0)+sum(mth(i,2+l,k,n) for l in range(3))+sum(abs(chg(j))*(factorial(n)*pb(i,j)**(n+1)) for j in range(5))+0.4975*(sum(mg(i,0,l,2,k,n) for l in range(3))+mq(i,0,k,n))+0.5*mq(i,1,k,n)
def mf(i: Nat, j: Nat, k: Nat, n: Nat) -> Real:
    return (me(i,1,k,n)) if j==0 else (sum(choose(n,r)*me(i,1,k,r)*ml(i,k,n-r) for r in range(n+1))) if j==1 else (sum(mth(i,5+l,k,n) for l in range(3))) if j==2 else (mg(i,j+5,0,0,k,n)+sum(choose(n,r)*me(i,1,k,r)*mth(i,j-1,k,n-r) for r in range(n+1)))
def er(i: Nat, j: Nat) -> Real:
    return nh(i)**4/1944*(mf(i,j,0,4)+5/3*mf(i,j,1,4)+25/9*mf(i,j,2,4))
def ngs(i: Nat, o: Nat, m: Nat, x: Nat, y: Nat, z: Nat, a: Nat, b: Nat, c: Nat) -> Real:
    return sum(gn0(i,x,a,o+t)*gn(i,1,y,b,o+t)*gn(i,2,z,c,o+t) for t in range(m))
def ng(i: Nat, q: Nat, k: Nat, n: Nat, a: Nat, b: Nat, c: Nat) -> Real:
    return ngs(i,off(q),cnt(q),dl(k,0,n),dl(k,1,n),dl(k,2,n),a,b,c)
def nex(i: Nat, q: Nat, a: Nat, b: Nat, c: Nat) -> Real:
    return exp((4*real(q)-2)*ng(i,q,0,0,a,b,c))
def nth(i: Nat, q: Nat, a: Nat, b: Nat, c: Nat) -> Real:
    return ng(i,q,0,0,a,b,c)*nex(i,0,a,b,c)
def nq(i: Nat, q: Nat, a: Nat, b: Nat, c: Nat) -> Real:
    return sum(ng(i,q,l,1,a,b,c)**2 for l in range(3))
def nl(i: Nat, a: Nat, b: Nat, c: Nat) -> Real:
    return bnd()+sum(nth(i,2+l,a,b,c) for l in range(3))-sum(chg(j)*(1/sqrt((nod(i,0,a)-nuc(j,0))**2+(nod(i,1,b)-nuc(j,1))**2+(nod(i,2,c)-nuc(j,2))**2+0.0001**2)) for j in range(5))-0.4975*(sum(ng(i,0,l,2,a,b,c) for l in range(3))+nq(i,0,a,b,c))-0.5*nq(i,1,a,b,c)
def f0(i: Nat, j: Nat, a: Nat, b: Nat, c: Nat) -> Real:
    return ((nex(i,1,a,b,c)) if j==0 else (nex(i,1,a,b,c)*nl(i,a,b,c)) if j==1 else (-sum(nth(i,5+l,a,b,c) for l in range(3))) if j==2 else (ng(i,j+5,0,0,a,b,c)-nex(i,1,a,b,c)*nth(i,j-1,a,b,c)))+sum(lam(v,(nod(i,0,a)-co(cel(i),0))/ch(cel(i)),(nod(i,1,b)-co(cel(i),1))/ch(cel(i)),(nod(i,2,c)-co(cel(i),2))/ch(cel(i)))*cd(cel(i),j,v) for v in range(8))
def f1(i: Nat, j: Nat, a: Nat, b: Nat, c: Nat) -> Real:
    return bern(c,f0(i,j,a,b,0),f0(i,j,a,b,1),f0(i,j,a,b,2),f0(i,j,a,b,3))
def f2(i: Nat, j: Nat, a: Nat, b: Nat, c: Nat) -> Real:
    return bern(b,f1(i,j,a,0,c),f1(i,j,a,1,c),f1(i,j,a,2,c),f1(i,j,a,3,c))
def f3(i: Nat, j: Nat, a: Nat, b: Nat, c: Nat) -> Real:
    return bern(a,f2(i,j,0,b,c),f2(i,j,1,b,c),f2(i,j,2,b,c),f2(i,j,3,b,c))
def leafP(i: Nat) -> Nat:
    return sum(0 if er(i,j)<=f3(i,j,a,b,c) else 1 for j in range(6) for a in range(4) for b in range(4) for c in range(4))
@table(nint(),6,nterm())
def tGm(v: Nat, n: Nat, u: Nat) -> Real:
    return (tc(u) if ik(v)==0 else 1)*(herm(n,-2*ta(u)*(ilo(v)+ilen(v)/2-cen(u,ik(v))),-2*ta(u))*exp(-ta(u)*(ilo(v)+ilen(v)/2-cen(u,ik(v)))**2))
@table(nint(),3,4,nterm())
def tGn(v: Nat, n: Nat, a: Nat, u: Nat) -> Real:
    return (tc(u) if ik(v)==0 else 1)*(herm(n,-2*ta(u)*(ilo(v)+ilen(v)*(real(a)/3)-cen(u,ik(v))),-2*ta(u))*exp(-ta(u)*(ilo(v)+ilen(v)*(real(a)/3)-cen(u,ik(v)))**2))
@table(nint(),7,nterm())
def tGb(v: Nat, n: Nat, u: Nat) -> Real:
    return (abs(tc(u)) if ik(v)==0 else 1)*(herm(n,2*ta(u)*(abs((ilo(v)+ilen(v)/2-cen(u,ik(v))))+ilen(v)/2),abs(-2*ta(u)))*exp(-ta(u)*max(abs((ilo(v)+ilen(v)/2-cen(u,ik(v))))-ilen(v)/2,0)**2))
def xm(i: Nat, a: Nat, b: Nat, e: Nat) -> Real:
    return sum(tGm(cx(i,0),a,cst(e)+t)*tGm(cx(i,1),b,cst(e)+t) for t in range(cln(e)))
def xb(i: Nat, a: Nat, b: Nat, e: Nat) -> Real:
    return sum(tGb(cx(i,0),a,cst(e)+t)*tGb(cx(i,1),b,cst(e)+t) for t in range(cln(e))) if a+b<=6 else 0
def xo(i: Nat, a: Nat, b: Nat, e: Nat) -> Real:
    return sum(tGn(cx(i,0),0,a,cst(e)+t)*tGn(cx(i,1),0,b,cst(e)+t) for t in range(cln(e)))
def xp(i: Nat, x: Nat, a: Nat, b: Nat, e: Nat) -> Real:
    return sum(tGn(cx(i,0),x+1,a,cst(e)+t)*tGn(cx(i,1),0,b,cst(e)+t) for t in range(cln(e)))
def xq(i: Nat, y: Nat, a: Nat, b: Nat, e: Nat) -> Real:
    return sum(tGn(cx(i,0),0,a,cst(e)+t)*tGn(cx(i,1),y+1,b,cst(e)+t) for t in range(cln(e)))
def xr(i: Nat, x: Nat, y: Nat, a: Nat, b: Nat, e: Nat) -> Real:
    return sum(tGn(cx(i,0),x,a,cst(e)+t)*tGn(cx(i,1),y,b,cst(e)+t) for t in range(cln(e)))
def lt(i: Nat, k: Nat, a: Nat) -> Real:
    return (nod(i,k,a)-co(cel(i),k))/ch(cel(i))
def lw(i: Nat, v: Nat, a: Nat, b: Nat, c: Nat) -> Real:
    return lam(v,lt(i,0,a),lt(i,1,b),lt(i,2,c))
def cdd(i: Nat, j: Nat, v: Nat) -> Real:
    return cd(cel(i),j,v)
def leafC(cn: Nat, i: Nat) -> Nat:
    @table(1)
    def hhT(z: Nat) -> Real:
        return nh(i)/2
    @table(3)
    def midT(k: Nat) -> Real:
        return no(i,k)+hhT(0)
    @table(3,4)
    def nodT(k: Nat, a: Nat) -> Real:
        return no(i,k)+nh(i)*(real(a)/3)
    @table(3,4)
    def ltT(k: Nat, a: Nat) -> Real:
        return (nodT(k,a)-co(cel(i),k))/ch(cel(i))
    @table(8,4,4,4)
    def lwT(v: Nat, a: Nat, b: Nat, c: Nat) -> Real:
        return lam(v,ltT(0,a),ltT(1,b),ltT(2,c))
    @table(6,8)
    def cddT(j: Nat, v: Nat) -> Real:
        return cd(cel(i),j,v)
    def cvT(q: Nat, a: Nat, b: Nat, c: Nat) -> Real:
        return (sum(xm(cn,a,b,cof(q)+e)*tGm(iz(i),c,cst(cof(q)+e)) for e in range(ccn(q)))) if q<11 else cv(i,q,a,b,c)
    @table(11,7,7)
    def b6T(q: Nat, a: Nat, b: Nat) -> Real:
        return (sum(xb(cn,a,b,cof(q)+e)*tGb(iz(i),6-a-b,cst(cof(q)+e)) for e in range(ccn(q))) if a+b<=6 else 0) if q<11 else b6(i,q,a,b)
    @table(11,6,6)
    def ac5T(q: Nat, a: Nat, b: Nat) -> Real:
        return abs(cvT(q,a,b,5-a-b)) if a+b<=5 else 0
    @table(11,6,6,6)
    def ty5T(q: Nat, a: Nat, b: Nat, j: Nat) -> Real:
        return ac5T(q,a,b)+hhT(0)/(real(j)+1)*(b6T(q,a+1,b)+b6T(q,a,b+1)+b6T(q,a,b)) if a+b<=5 else 0
    @table(11,5,5)
    def ac4T(q: Nat, a: Nat, b: Nat) -> Real:
        return abs(cvT(q,a,b,4-a-b)) if a+b<=4 else 0
    @table(11,5,5,5)
    def ty4T(q: Nat, a: Nat, b: Nat, j: Nat) -> Real:
        return ac4T(q,a,b)+hhT(0)/(real(j)+1)*(ty5T(q,a+1,b,j+1)+ty5T(q,a,b+1,j+1)+ty5T(q,a,b,j+1)) if a+b<=4 else 0
    @table(11,4,4)
    def ac3T(q: Nat, a: Nat, b: Nat) -> Real:
        return abs(cvT(q,a,b,3-a-b)) if a+b<=3 else 0
    @table(11,4,4,4)
    def ty3T(q: Nat, a: Nat, b: Nat, j: Nat) -> Real:
        return ac3T(q,a,b)+hhT(0)/(real(j)+1)*(ty4T(q,a+1,b,j+1)+ty4T(q,a,b+1,j+1)+ty4T(q,a,b,j+1)) if a+b<=3 else 0
    @table(11,3,3)
    def ac2T(q: Nat, a: Nat, b: Nat) -> Real:
        return abs(cvT(q,a,b,2-a-b)) if a+b<=2 else 0
    @table(11,3,3,3)
    def ty2T(q: Nat, a: Nat, b: Nat, j: Nat) -> Real:
        return ac2T(q,a,b)+hhT(0)/(real(j)+1)*(ty3T(q,a+1,b,j+1)+ty3T(q,a,b+1,j+1)+ty3T(q,a,b,j+1)) if a+b<=2 else 0
    @table(11,2,2)
    def ac1T(q: Nat, a: Nat, b: Nat) -> Real:
        return abs(cvT(q,a,b,1-a-b)) if a+b<=1 else 0
    @table(11,2,2,2)
    def ty1T(q: Nat, a: Nat, b: Nat, j: Nat) -> Real:
        return ac1T(q,a,b)+hhT(0)/(real(j)+1)*(ty2T(q,a+1,b,j+1)+ty2T(q,a,b+1,j+1)+ty2T(q,a,b,j+1)) if a+b<=1 else 0
    @table(11,1,1)
    def ac0T(q: Nat, a: Nat, b: Nat) -> Real:
        return abs(cvT(q,a,b,0-a-b)) if a+b<=0 else 0
    @table(11,1,1,1)
    def ty0T(q: Nat, a: Nat, b: Nat, j: Nat) -> Real:
        return ac0T(q,a,b)+hhT(0)/(real(j)+1)*(ty1T(q,a+1,b,j+1)+ty1T(q,a,b+1,j+1)+ty1T(q,a,b,j+1)) if a+b<=0 else 0
    def btT(q: Nat, n: Nat, a: Nat, b: Nat, j: Nat) -> Real:
        return (ty0T(q,a,b,j)) if n==0 else (ty1T(q,a,b,j)) if n==1 else (ty2T(q,a,b,j)) if n==2 else (ty3T(q,a,b,j)) if n==3 else (ty4T(q,a,b,j)) if n==4 else (ty5T(q,a,b,j)) if n==5 else (b6T(q,a,b))
    def blT(q: Nat, n: Nat, a: Nat, b: Nat) -> Real:
        return btT(q,n,a,b,0)
    def b1T(q: Nat, a: Nat, b: Nat) -> Real:
        return blT(q,1,a,b)
    def mgT(q: Nat, l: Nat, m: Nat, k: Nat, n: Nat) -> Real:
        return blT(q,m+n,dl(l,0,m)+dl(k,0,n),dl(l,1,m)+dl(k,1,n))
    @table(2,3,5)
    def meT(q: Nat, k: Nat, n: Nat) -> Real:
        return exp((4*real(q)-2)*cvT(q,0,0,0)+2*(hhT(0)*(b1T(q,1,0)+b1T(q,0,1)+b1T(q,0,0))))*bell(n,2*mgT(q,0,0,k,1),2*mgT(q,0,0,k,2),2*mgT(q,0,0,k,3),2*mgT(q,0,0,k,4))
    @table(5)
    def pbT(j: Nat) -> Real:
        return 1/sqrt(sum(max(abs(midT(k)-nuc(j,k))-hhT(0),0)**2 for k in range(3))+0.0001**2)
    @table(2,3,5)
    def mqT(q: Nat, k: Nat, n: Nat) -> Real:
        return sum(sum(choose(n,r)*mgT(q,l,1,k,r)*mgT(q,l,1,k,n-r) for r in range(n+1)) for l in range(3))
    @table(8,3,5)
    def mthT(q: Nat, k: Nat, n: Nat) -> Real:
        return sum(choose(n,r)*mgT(q,0,0,k,r)*meT(0,k,n-r) for r in range(n+1))
    @table(3,5)
    def mlT(k: Nat, n: Nat) -> Real:
        return (abs(bnd()) if n==0 else 0)+sum(mthT(2+l,k,n) for l in range(3))+sum(abs(chg(j))*(factorial(n)*pbT(j)**(n+1)) for j in range(5))+0.4975*(sum(mgT(0,l,2,k,n) for l in range(3))+mqT(0,k,n))+0.5*mqT(1,k,n)
    def mfT(j: Nat, k: Nat, n: Nat) -> Real:
        return (meT(1,k,n)) if j==0 else (sum(choose(n,r)*meT(1,k,r)*mlT(k,n-r) for r in range(n+1))) if j==1 else (sum(mthT(5+l,k,n) for l in range(3))) if j==2 else (mgT(j+5,0,0,k,n)+sum(choose(n,r)*meT(1,k,r)*mthT(j-1,k,n-r) for r in range(n+1)))
    @table(6)
    def erT(j: Nat) -> Real:
        return nh(i)**4/1944*(mfT(j,0,4)+5/3*mfT(j,1,4)+25/9*mfT(j,2,4))
    def ngT(q: Nat, k: Nat, n: Nat, a: Nat, b: Nat, c: Nat) -> Real:
        return (sum(xo(cn,a,b,cof(q)+e)*tGn(iz(i),dl(k,2,n),c,cst(cof(q)+e)) for e in range(ccn(q))) if n==0 else sum(xp(cn,n-1,a,b,cof(q)+e)*tGn(iz(i),dl(k,2,n),c,cst(cof(q)+e)) for e in range(ccn(q))) if k==0 else sum(xq(cn,n-1,a,b,cof(q)+e)*tGn(iz(i),dl(k,2,n),c,cst(cof(q)+e)) for e in range(ccn(q))) if k==1 else sum(xo(cn,a,b,cof(q)+e)*tGn(iz(i),dl(k,2,n),c,cst(cof(q)+e)) for e in range(ccn(q)))) if q<11 else ng(i,q,k,n,a,b,c)
    @table(2,4,4,4)
    def nexT(q: Nat, a: Nat, b: Nat, c: Nat) -> Real:
        return exp((4*real(q)-2)*ngT(q,0,0,a,b,c))
    def nthT(q: Nat, a: Nat, b: Nat, c: Nat) -> Real:
        return ngT(q,0,0,a,b,c)*nexT(0,a,b,c)
    def nqT(q: Nat, a: Nat, b: Nat, c: Nat) -> Real:
        return sum(ngT(q,l,1,a,b,c)**2 for l in range(3))
    def nlT(a: Nat, b: Nat, c: Nat) -> Real:
        return bnd()+sum(nthT(2+l,a,b,c) for l in range(3))-sum(chg(j)*(1/sqrt((nodT(0,a)-nuc(j,0))**2+(nodT(1,b)-nuc(j,1))**2+(nodT(2,c)-nuc(j,2))**2+0.0001**2)) for j in range(5))-0.4975*(sum(ngT(0,l,2,a,b,c) for l in range(3))+nqT(0,a,b,c))-0.5*nqT(1,a,b,c)
    @table(6,4,4,4)
    def f0T(j: Nat, a: Nat, b: Nat, c: Nat) -> Real:
        return ((nexT(1,a,b,c)) if j==0 else (nexT(1,a,b,c)*nlT(a,b,c)) if j==1 else (-sum(nthT(5+l,a,b,c) for l in range(3))) if j==2 else (ngT(j+5,0,0,a,b,c)-nexT(1,a,b,c)*nthT(j-1,a,b,c)))+sum(lwT(v,a,b,c)*cddT(j,v) for v in range(8))
    @table(6,4,4,4)
    def f1T(j: Nat, a: Nat, b: Nat, c: Nat) -> Real:
        return bern(c,f0T(j,a,b,0),f0T(j,a,b,1),f0T(j,a,b,2),f0T(j,a,b,3))
    @table(6,4,4,4)
    def f2T(j: Nat, a: Nat, b: Nat, c: Nat) -> Real:
        return bern(b,f1T(j,a,0,c),f1T(j,a,1,c),f1T(j,a,2,c),f1T(j,a,3,c))
    @table(6,4,4,4)
    def f3T(j: Nat, a: Nat, b: Nat, c: Nat) -> Real:
        return bern(a,f2T(j,0,b,c),f2T(j,1,b,c),f2T(j,2,b,c),f2T(j,3,b,c))
    return sum(0 if erT(j)<=f3T(j,a,b,c) else 1 for j in range(6) for a in range(4) for b in range(4) for c in range(4))
def colP(cn: Nat) -> Nat:
    return sum(leafC(cn,lnode(cbeg(cn)+jj)) for jj in range(clen(cn)))
# Left out here: 129 repetitive lines, which define colF.

assert all(0<ta(off(q)+t) for q in range(11) for t in range(cnt(q)))
assert all(cnt(2+k)==8 and cnt(5+k)==8 and off(2+k)==8*k and off(5+k)==24+8*k and 0<nz(k) and 0<trc(k) and rr(k,0)==0 for k in range(3))
assert all(0<tc(24+8*k+j) and 0<tc(8*k+j) and 0<ta(8*k+j) and ta(8*k)<=ta(8*k+j) and tc(8*k+j)<=ta(8*k+j)*tc(24+8*k+j) and ta(24+8*k+j)==ta(8*k+j) for k in range(3) for j in range(8))
assert all(0<=rr(k,i) and rr(k,i)<=rr(k,i+1) and (i+1==knot(k) or rv(k,i)+rsl(k,i)*(rr(k,i+1)-rr(k,i))<=rv(k,i+1)) and rsum(0,k,0,rr(k,i))+2*(rr(k,i+1)*(abs(rv(k,i))+abs(rsl(k,i))*(rr(k,i+1)-rr(k,i))))**2/rsum(24,k,0,rr(k,i+1))<=3*rv(k,i)+rr(k,i)*rsl(k,i)-4*abs(rsl(k,i))*(rr(k,i+1)-rr(k,i)) for k in range(3) for i in range(nstep()))
assert all(0<=rr(k,nstep()) and 5<=ta(8*k)*rr(k,nstep())**2 and rr(k,nstep())**3*rv(k,nstep())<=-2*rr(k,nstep())*(tc(24+8*k)*exp(-ta(8*k)*rr(k,nstep())**2)) and rsum(0,k,ta(8*k),rr(k,nstep()))<=2*ta(8*k)*tc(24+8*k) for k in range(3))
assert all(abs(cen(off(q)+t,k))<=8 for q in range(11) for t in range(cnt(q)) for k in range(3))
assert all(tail(q,3136)<=(0.0001 if q<2 else 0.0000001) for q in range(11))
assert 2*sum(trc(k) for k in range(3))<17*mu() and 0.3<=bnd() and 0<nv() and mu()-0.99*(bnd()-0.3)<=rU(0) and 0<nnode() and nh(0)==128 and all(no(0,k)==-64 for k in range(3))
assert bnd()<=1.8431
assert all(0<ch(c) and 0<clo(c) and all(vid(c,s,a)<nv() and clo(c)<=cw(c,a) and cw(c,a)<=crat(c)*clo(c) and rW(vid(c,s,a))==cw(c,a) and cu(c,a)<=rU(vid(c,s,a)) and crat(c)*ch(c)**2/4<=rS(vid(c,s,a)) and (crat(c)-1)*ch(c)/4<=rG(vid(c,s,a)) and all(rP(vid(c,s,a),k)==sgn(s,k)*(co(c,k)+ch(c)*bit(a,k)) for k in range(3)) for s in range(2) for a in range(8)) for c in range(ncell()))
assert all(kn(0,j)==0 for j in range(nv()))
assert all(no(i,2)+nh(i)<=0 or (i<kid(i) and all(kid(i)+a<nnode() and nh(kid(i)+a)==nh(i)/2 and all(no(kid(i)+a,k)==no(i,k)+nh(i)/2*bit(a,k) for k in range(3)) for a in range(8))) or (lidx(i)<nleaf() and lnode(lidx(i))==i and 0<nh(i) and cel(i)<ncell() and all(co(cel(i),k)<=no(i,k) and no(i,k)+nh(i)<=co(cel(i),k)+ch(cel(i)) for k in range(3))) for i in range(nnode()))
assert all(prow(nv()-1-3*i,nv()-2-3*i,nv()-3-3*i,256*b,min(256,nv()-3*i-256*b))==0 for b in range(nv()//256+1) for i in range(nv()//3+1))
assert all(sum(cln(cof(q)+e) for e in range(ccn(q)))==cnt(q) and all(cst(cof(q)+e)==off(q)+sum(cln(cof(q)+j) for j in range(e)) and all(ta(cst(cof(q)+e)+t)==ta(cst(cof(q)+e)) for t in range(cln(cof(q)+e))) for e in range(ccn(q))) for q in range(11))
assert all(colid(j)<ncol() and cbeg(colid(j))<=j and j<cbeg(colid(j))+clen(colid(j)) and ik(cx(colid(j),0))==0 and ilo(cx(colid(j),0))==no(lnode(j),0) and ilen(cx(colid(j),0))==nh(lnode(j)) and ik(cx(colid(j),1))==1 and ilo(cx(colid(j),1))==no(lnode(j),1) and ilen(cx(colid(j),1))==nh(lnode(j)) and ik(iz(lnode(j)))==2 and ilo(iz(lnode(j)))==no(lnode(j),2) and ilen(iz(lnode(j)))==nh(lnode(j)) for j in range(nleaf()))
assert all(colF(j)==0 for j in range(ncol()))
```

## Proof

Comments that start with `-->` or `/->` are Lean's own output: what is new in the first goal and its hypotheses before the next tactic, apart from very long entries. In them, … is a subterm that hasn't changed since that goal or hypothesis was last shown.

```lean
set_option maxHeartbeats 1000000
noncomputable section
open MeasureTheory Finset Filter Topology
notation "Smo" => ContDiff ℝ ((⊤ : ℕ∞) : WithTop ℕ∞)
section
variable {E : Type} [NormedAddCommGroup E] [NormedSpace ℝ E] {f g : E → ℝ} {v x : E}
def D (v : E) (f : E → ℝ) (x : E) : ℝ := fderiv ℝ f x v
structure TF (f : E → ℝ) : Prop where
  s : Smo f
  c : HasCompactSupport f
@[fun_prop] lemma D_smo (h : Smo f) : Smo (D v f) :=
  (h.fderiv_right (by simp)).clm_apply contDiff_const
@[fun_prop] lemma D_cont (h : Smo f) : Continuous (D v f) := (D_smo h).continuous
lemma D_line (h : Smo f) (x v : E) (t : ℝ) : HasDerivAt (fun t : ℝ => f (x+t•v)) (D v f (x+t•v)) t := by
  have := (h.differentiable (by simp) (x+t•v)).hasFDerivAt.comp_hasDerivAt t (((hasDerivAt_id t).smul_const v).const_add x)
  rw [one_smul] at this; exact this
lemma D_l0 (h : Smo f) (x v : E) : HasDerivAt (fun t : ℝ => f (x+t•v)) (D v f x) 0 := by
  simpa using D_line h x v 0
lemma D_eq (h : Smo f) {a} (k : HasDerivAt (fun t : ℝ => f (x+t•v)) a 0) : D v f x = a := (D_l0 h x v).unique k
lemma D_add (h : Smo f) (k : Smo g) : D v (fun x => f x+g x) x = D v f x+D v g x :=
  D_eq (h.add k) ((D_l0 h x v).add (D_l0 k x v))
lemma D_sub (h : Smo f) (k : Smo g) : D v (fun x => f x-g x) x = D v f x-D v g x :=
  D_eq (h.sub k) ((D_l0 h x v).sub (D_l0 k x v))
lemma D_mul (h : Smo f) (k : Smo g) : D v (fun x => f x*g x) x = D v f x*g x+f x*D v g x := by
  simpa using D_eq (h.mul k) ((D_l0 h x v).mul (D_l0 k x v))
@[simp] lemma D_const (c : ℝ) : D v (fun _ => c) x = 0 := by simp [D]
lemma D_sum {ι : Type} {s : Finset ι} {f : ι → E → ℝ} (h : ∀ i, Smo (f i)) : D v (fun x => ∑ i∈s, f i x) x = ∑ i∈s, D v (f i) x :=
  D_eq (ContDiff.sum fun i _ => h i) (HasDerivAt.fun_sum fun i _ => D_l0 (h i) x v)
lemma D_comp (h : Smo f) {u : ℝ → ℝ} {a} (k : HasDerivAt u a (f x)) : D v (fun x => u (f x)) x = a*D v f x :=
  congrArg (· v) (k.comp_hasFDerivAt x (h.differentiable (by simp) x).hasFDerivAt).fderiv
lemma D_exp (h : Smo f) : D v (fun x => Real.exp (f x)) x = Real.exp (f x)*D v f x := D_comp h (Real.hasDerivAt_exp _)
lemma D_sq (h : Smo f) : D v (fun x => f x^2) x = 2*f x*D v f x := by simp only [sq, D_mul h h]; /-> ⊢ D v f x * f x + f x * D v f x = 2 * f x * D v f x -/ ring
lemma D_aff {F : Type} [NormedAddCommGroup F] [NormedSpace ℝ F] (h : Smo f) {u : F → E} (k : Smo u) {y w : F}
    (e : ∀ t : ℝ, u (y+t•w) = u y+t•v) : D w (fun y => f (u y)) y = D v f (u y) :=
  D_eq (f := fun y => f (u y)) (h.comp k) (by simpa only [e] using D_l0 h (u y) v)
lemma TF.mul (h : TF f) (k : Smo g) : TF (fun x => g x*f x) := ⟨k.mul h.s, h.c.mul_left⟩
lemma TF.sm (h : TF f) (c : ℝ) : TF (fun x => c*f x) := h.mul contDiff_const
lemma TF.add (h : TF f) (k : TF g) : TF (fun x => f x+g x) := ⟨h.s.add k.s, h.c.add k.c⟩
lemma TF.sub (h : TF f) (k : TF g) : TF (fun x => f x-g x) := ⟨h.s.sub k.s, h.c.sub k.c⟩
lemma TF.d (h : TF f) (v : E) : TF (D v f) := ⟨D_smo h.s, h.c.fderiv_apply ℝ v⟩
variable [MeasurableSpace E] [BorelSpace E] {μ : Measure E}
lemma TF.int [IsFiniteMeasureOnCompacts μ] (h : TF f) (g : E → ℝ) (c : Continuous g := by fun_prop)
    (z : ∀ x, f x = 0 → (∀ v, D v f x = 0) → g x = 0 := by intro x h1 h2; simp [h1,h2]) : Integrable g μ :=
  c.integrable_of_hasCompactSupport (HasCompactSupport.intro h.c fun x hx =>
    z x (image_eq_zero_of_notMem_tsupport hx) (by simp [D, fderiv_of_notMem_tsupport ℝ hx]))
/-- `f` is integrable, with integral `a`. -/
def HI {X : Type} [MeasureSpace X] (f : X → ℝ) (a : ℝ) := Integrable f ∧ ∫ x, f x = a
end
section
variable {X : Type} [MeasureSpace X] {f g : X → ℝ} {a b : ℝ}
lemma hi (h : Integrable f) : HI f (∫ x, f x) := ⟨h,rfl⟩
lemma HI.add (h : HI f a) (k : HI g b) : HI (fun x => f x+g x) (a+b) := ⟨h.1.add k.1, by rw [integral_add h.1 k.1,h.2,k.2]⟩
lemma HI.sub (h : HI f a) (k : HI g b) : HI (fun x => f x-g x) (a-b) := ⟨h.1.sub k.1, by rw [integral_sub h.1 k.1,h.2,k.2]⟩
lemma HI.sm (h : HI f a) (c : ℝ) : HI (fun x => c*f x) (c*a) := ⟨h.1.const_mul c, by rw [integral_const_mul,h.2]⟩
lemma HI.sum {ι : Type} (s : Finset ι) {f : ι → X → ℝ} {a : ι → ℝ} (h : ∀ i∈s, HI (f i) (a i)) : HI (fun x => ∑ i∈s, f i x) (∑ i∈s, a i) := …  -- left out, as it's much like another proof
lemma HI.le (h : HI f a) (k : HI g b) (l : ∀ x, f x ≤ g x) : a ≤ b := h.2 ▸ k.2 ▸ integral_mono h.1 k.1 l
lemma HI.cg (h : HI f a) (l : ∀ x, f x = g x) : HI g a := funext l ▸ h
lemma HI.eq (h : HI f a) (k : HI g b) (l : ∀ x, f x = g x) : a = b := (h.cg l).2.symm.trans k.2
end
def ee (k : Fin 3) : Space := EuclideanSpace.single k 1
@[fun_prop] lemma co_smo (k : Fin 3) : Smo (fun x : Space => x k) := (EuclideanSpace.proj k : Space →L[ℝ] ℝ).contDiff
@[simp] lemma D_co (k : Fin 3) (v x : Space) : D v (fun x : Space => x k) x = v k :=
  congrArg (· v) ((EuclideanSpace.proj k : Space →L[ℝ] ℝ).fderiv (x := x))
@[simp] lemma ee_s (k) : ee k k = 1 := by simp [ee]
def gr (f : Space → ℝ) (x : Space) := ∑ k, D (ee k) f x^2
@[fun_prop] lemma gr_s {f} (h : Smo f) : Smo (gr f) := by unfold gr; /-> ⊢ ContDiff ℝ ↑⊤ fun x => ∑ k, D (ee k) f x ^ 2 -/ fun_prop
@[fun_prop] lemma gr_c {f} (h : Smo f) : Continuous (gr f) := (gr_s h).continuous
lemma gr_nn (f x) : 0 ≤ gr f x := by unfold gr; positivity
lemma TF.ig {f m : Space → ℝ} (h : TF f) (c : Continuous m) : HI (fun x => m x*gr f x) (∫ x, m x*gr f x) := by
  have := h.s; unfold gr; /-> this : ContDiff ℝ (↑⊤) f  ⊢ HI (fun x => m x * ∑ k, D (ee k) f x ^ 2) (∫ (x : Space), m x * ∑ k, D (ee k) f x ^ 2) -/ exact hi (h.int _)
lemma TF.ig1 {f : Space → ℝ} (h : TF f) : HI (gr f) (∫ x, gr f x) := by
  have := h.s; unfold gr; /-> this : ContDiff ℝ (↑⊤) f  ⊢ HI (fun x => ∑ k, D (ee k) f x ^ 2) (∫ (x : Space), ∑ k, D (ee k) f x ^ 2) -/ exact hi (h.int _)
lemma TF.i2 {f m : Space → ℝ} (h : TF f) (c : Continuous m) : HI (fun x => m x*f x^2) (∫ x, m x*f x^2) := by
  have := h.s.continuous; /-> this : Continuous f -/ exact hi (h.int _)
lemma TF.ibp {f : Space → ℝ} (h : TF f) (v) : HI (D v f) 0 := by
  have i : Integrable (D v f) := h.int _ (D_cont h.s)
  have j : Integrable f := h.int _ h.s.continuous
  refine ⟨i, ?_⟩
  --> ⊢ ∫ (x : Space), D v f x = 0
  have := integral_mul_fderiv_eq_neg_fderiv_mul_of_integrable (μ := volume) (f := fun _ : Space => (1:ℝ)) (g := f) (v := v)
    (by simp) (by simp only [one_mul]; exact i) (by simpa using j) (by intros; fun_prop) (fun x _ => h.s.differentiable (by simp) x)
  --> this : ∫ (x : Space), 1 * (fderiv ℝ f x) v = -∫ (x : Space), (fderiv ℝ (fun x => 1) x) v * f x
  simpa [D] using this
lemma TF.dv {f J : Space → ℝ} (h : TF f) (k : Smo J) (v) : HI (fun x => D v J x*f x^2+2*J x*f x*D v f x) 0 :=
  (((h.mul h.s).mul k).ibp v).cg fun x => by rw [D_mul k (h.s.mul h.s), D_mul h.s h.s]; /-> ⊢ D v J x * (f x * f x) + J x * (D v f x * f x + f x * D v f x) = D v J x * f x ^ 2 + 2 * J x * f x * D v f x -/ ring
def r2 (c x : Space) : ℝ := ∑ k, (x k-c k)^2
lemma r2_eq (c x) : r2 c x = ‖x-c‖^2 := by simp [r2, EuclideanSpace.norm_sq_eq]
lemma r2_nn (c x) : 0 ≤ r2 c x := by unfold r2; positivity
@[fun_prop] lemma r2_s (c) : Smo (r2 c) := by unfold r2; /-> ⊢ ContDiff ℝ ↑⊤ fun x => ∑ k, (x.ofLp k - c.ofLp k) ^ 2 -/ fun_prop
lemma D_r2 (c x v) : D v (r2 c) x = ∑ k, 2*(x k-c k)*v k := by
  unfold r2; rw [D_sum (by intro; fun_prop)]; /-> ⊢ ∑ i, D v (fun x => (x.ofLp i - c.ofLp i) ^ 2) x = ∑ k, 2 * (x.ofLp k - c.ofLp k) * v.ofLp k -/ simp (disch := fun_prop) only [D_sq, D_sub, D_co, D_const, sub_zero]
lemma De_r2 (c x k) : D (ee k) (r2 c) x = 2*(x k-c k) := by simp [D_r2, ee]
def pl (a : ℝ) (c x : Space) := (√(r2 c x+a^2))⁻¹
lemma pl_s {a} (h : 0 < a) (c) : Smo (pl a c) :=
  (((r2_s c).add contDiff_const).sqrt fun x => by have := r2_nn c x; positivity).inv fun x => by have := r2_nn c x; /-> this : 0 ≤ r2 c x  ⊢ √(r2 c x + a ^ 2) ≠ 0 -/ positivity
lemma pl_pos {a} (h : 0 < a) (c x) : 0 < pl a c x := by have := r2_nn c x; unfold pl; /-> this : 0 ≤ r2 c x  ⊢ 0 < (√(r2 c x + a ^ 2))⁻¹ -/ positivity
lemma pl_sq {a} (h : 0 < a) (c x) : pl a c x^2*(r2 c x+a^2) = 1 := by
  have := r2_nn c x; rw [pl, inv_pow, Real.sq_sqrt (by positivity)]; /-> this : 0 ≤ r2 c x  ⊢ (r2 c x + a ^ 2)⁻¹ * (r2 c x + a ^ 2) = 1 -/ field_simp
lemma D_pl {a} (h : 0 < a) (c x k) : D (ee k) (pl a c) x = -(x k-c k)*pl a c x^3 := by
  have := r2_nn c x
  --> this : 0 ≤ r2 c x
  unfold pl
  --> ⊢ D (ee k) (fun x => (√(r2 c x + a ^ 2))⁻¹) x = -(x.ofLp k - c.ofLp k) * (√(r2 c x + a ^ 2))⁻¹ ^ 3
  rw [D_comp (u := fun t => (√(t+a^2))⁻¹) (r2_s c) ((((hasDerivAt_id' _).add_const (a^2)).sqrt (by positivity)).inv (by positivity)), De_r2]
  --> ⊢ -(1 / (2 * √(r2 c x + a ^ 2))) / √(r2 c x + a ^ 2) ^ 2 * (2 * (x.ofLp k - c.ofLp k)) = …
  field_simp
lemma hardy {f} (h : TF f) {a} (p : 0 < a) (c) : ∫ x, pl a c x^2*f x^2 ≤ 4*∫ x, gr f x := by
  have s := pl_s p c
  --> s : ContDiff ℝ (↑⊤) (pl a c)
  have := ((h.i2 (s.pow 2).continuous).sub ((HI.sum univ fun k _ => h.dv (J := fun x => (x k-c k)*pl a c x^2) (by fun_prop) (ee k)).sm 2)).le (h.ig1.sm 4) (by
    --> ⊢ ∀ (x : Space), pl a c x ^ 2 * f x ^ 2 - 2 * ∑ i, (D (ee i) (fun x => (x.ofLp i - c.ofLp i) * pl a c x ^ 2) x * f x ^ 2 + 2 * ((x.ofLp i - c.ofLp i) * pl a c x ^ 2) * f x * D (ee i) f x) ≤ 4 * gr f x
    intro x
    --> x : Space
    simp (disch := fun_prop) only [D_mul,D_sub,D_sq,D_co,D_const,ee_s,D_pl p]
    --> ⊢ pl a c x ^ 2 * f x ^ 2 - 2 * ∑ x_1, (((1 - 0) * pl a c x ^ 2 + (x.ofLp x_1 - c.ofLp x_1) * (2 * pl a c x * (-(x.ofLp x_1 - c.ofLp x_1) * pl a c x ^ 3))) * f x ^ 2 + 2 * ((x.ofLp x_1 - c.ofLp x_1) * pl a c x ^ 2) * f x * D (ee x_1) f x) ≤ 4 * gr f x
    have e := congrArg (·*(pl a c x^2*f x^2)) (pl_sq p c x)
    --> e : pl a c x ^ 2 * (r2 c x + a ^ 2) * (pl a c x ^ 2 * f x ^ 2) = 1 * (pl a c x ^ 2 * f x ^ 2)
    have : 0 ≤ ∑ k, (2*D (ee k) f x+(x k-c k)*pl a c x^2*f x)^2 := by positivity
    simp only [gr,r2,Fin.sum_univ_three] at *
    --> e : pl a c x ^ 2 * ((x.ofLp 0 - c.ofLp 0) ^ 2 + (x.ofLp 1 - c.ofLp 1) ^ 2 + (x.ofLp 2 - c.ofLp 2) ^ 2 + a ^ 2) * (pl a c x ^ 2 * f x ^ 2) = 1 * (pl a c x ^ 2 * f x ^ 2)
    --> this : 0 ≤ (2 * D (ee 0) f x + (x.ofLp 0 - c.ofLp 0) * pl a c x ^ 2 * f x) ^ 2 + (2 * D (ee 1) f x + (x.ofLp 1 - c.ofLp 1) * pl a c x ^ 2 * f x) ^ 2 + (2 * D (ee 2) f x + (x.ofLp 2 - c.ofLp 2) * pl a c x ^ 2 * f x) ^ 2
    --> ⊢ (long)
    linarith [sq_nonneg (a*pl a c x^2*f x)])
  --> this : (∫ (x : Space), pl a c x ^ 2 * f x ^ 2) - 2 * ∑ i, 0 ≤ 4 * ∫ (x : Space), gr f x
  simpa using this
lemma hardy2 {f} (h : TF f) (c) : Integrable (fun x => (1/‖x-c‖)^2*f x^2) ∧ ∫ x, (1/‖x-c‖)^2*f x^2 ≤ 4*∫ x, gr f x := by
  have p (n : ℕ) : (0:ℝ) < 1/(n+1) := by positivity
  have fc := h.s.continuous
  --> fc : Continuous f
  have i n := (h.i2 ((pl_s (p n) c).pow 2).continuous).1
  --> i : ∀ (n : ℕ), Integrable (fun x => pl (1 / (↑n + 1)) c x ^ 2 * f x ^ 2) volume
  have k : ∫⁻ x, ENNReal.ofReal ((1/‖x-c‖)^2*f x^2) ≤ ENNReal.ofReal (4*∫ x, gr f x) := by
    refine le_trans (le_of_eq ?_) ((lintegral_liminf_le' (u := atTop) fun n => (i n).aemeasurable.ennreal_ofReal).trans ?_)
    --> ⊢ … = ∫⁻ (a : Space), liminf (fun i => ENNReal.ofReal (pl (1 / (↑i + 1)) c a ^ 2 * f a ^ 2)) atTop
    · apply lintegral_congr_ae
      --> ⊢ (fun a => ENNReal.ofReal ((1 / ‖a - c‖) ^ 2 * f a ^ 2)) =ᵐ[volume] fun a => …
      filter_upwards [Measure.ae_ne volume c] with x hx
      --> x : Space;  hx : x ≠ c
      --> ⊢ ENNReal.ofReal ((1 / ‖x - c‖) ^ 2 * f x ^ 2) = liminf (fun i => ENNReal.ofReal (pl (1 / (↑i + 1)) c x ^ 2 * f x ^ 2)) atTop
      refine (Tendsto.liminf_eq (ENNReal.tendsto_ofReal ((Tendsto.pow ?_ 2).mul_const _))).symm
      --> ⊢ Tendsto (fun i => pl (1 / (↑i + 1)) c x) atTop (𝓝 (1 / ‖x - c‖))
      have := (((tendsto_one_div_add_atTop_nhds_zero_nat (𝕜 := ℝ)).pow 2).const_add (r2 c x)).sqrt.inv₀ (by simpa [r2_eq,sub_eq_zero] using hx)
      --> this : Tendsto (fun x_1 => (√(r2 c x + (1 / (↑x_1 + 1)) ^ 2))⁻¹) atTop (𝓝 (√(r2 c x + 0 ^ 2))⁻¹)
      simpa [pl,r2_eq] using this
    --> ⊢ liminf (fun i => ∫⁻ (a : Space), ENNReal.ofReal (pl (1 / (↑i + 1)) c a ^ 2 * f a ^ 2)) atTop ≤ …
    · refine liminf_le_of_frequently_le' (Frequently.of_forall fun n => ?_)
      --> n : ℕ  ⊢ ∫⁻ (a : Space), ENNReal.ofReal (pl (1 / (↑n + 1)) c a ^ 2 * f a ^ 2) ≤ …
      rw [← ofReal_integral_eq_lintegral_ofReal (i n) (ae_of_all _ fun x => by positivity)]
      --> ⊢ ENNReal.ofReal (∫ (x : Space), pl (1 / (↑n + 1)) c x ^ 2 * f x ^ 2) ≤ …
      exact ENNReal.ofReal_le_ofReal (hardy h (p n) c)
  have m : AEStronglyMeasurable (fun x => (1/‖x-c‖)^2*f x^2) := Measurable.aestronglyMeasurable (by fun_prop)
  refine ⟨⟨m, (hasFiniteIntegral_iff_ofReal (ae_of_all _ fun x => by positivity)).2 (k.trans_lt ENNReal.ofReal_lt_top)⟩, ?_⟩
  --> ⊢ ∫ (x : Space), (1 / ‖x - c‖) ^ 2 * f x ^ 2 ≤ 4 * ∫ (x : Space), gr f x
  rw [integral_eq_lintegral_of_nonneg_ae (ae_of_all _ fun x => by positivity) m]
  --> ⊢ (∫⁻ (a : Space), ENNReal.ofReal ((1 / ‖a - c‖) ^ 2 * f a ^ 2) ∂volume).toReal ≤ 4 * ∫ (x : Space), gr f x
  exact ENNReal.toReal_le_of_le_ofReal (mul_nonneg (by norm_num) (integral_nonneg (gr_nn f))) k
lemma TF.ic {f : Space → ℝ} (h : TF f) (c) : Integrable (fun x => 1/‖x-c‖*f x^2) := by
  have fc := h.s.continuous
  --> fc : Continuous f
  refine ((hardy2 h c).1.add (h.int (fun x => f x^2))).mono' (Measurable.aestronglyMeasurable (by fun_prop)) (ae_of_all _ fun x => ?_)
  --> x : Space  ⊢ ‖1 / ‖x - c‖ * f x ^ 2‖ ≤ ((fun x => (1 / ‖x - c‖) ^ 2 * f x ^ 2) + fun x => f x ^ 2) x
  rw [Real.norm_of_nonneg (by positivity), Pi.add_apply]
  --> ⊢ 1 / ‖x - c‖ * f x ^ 2 ≤ (1 / ‖x - c‖) ^ 2 * f x ^ 2 + f x ^ 2
  linarith [sq_nonneg ((1/‖x-c‖-1/2)*f x), sq_nonneg (f x)]
def VV (l : List (ℝ × Space)) (x : Space) := (l.map fun n => n.1/‖x-n.2‖).sum
end
noncomputable section
open MeasureTheory Finset Filter Topology
abbrev Cf (N : ℕ) := Fin N → Space
section
variable {N : ℕ}
def dr (i : Fin N) (k : Fin 3) : Cf N := Pi.single i (ee k)
def ins (i : Fin (N+1)) (a : Space) (y : Cf N) : Cf (N+1) := i.insertNth a y
@[simp] lemma ins1 (i : Fin (N+1)) (a y) : ins i a y i = a := by simp [ins]
@[simp] lemma ins2 (i : Fin (N+1)) (a y j) : ins i a y (i.succAbove j) = y j := by simp [ins]
lemma ins_mp (i : Fin (N+1)) : MeasurePreserving (MeasurableEquiv.piFinSuccAbove (fun _ => Space) i).symm (volume.prod volume) volume :=
  (volume_preserving_piFinSuccAbove (fun _ => Space) i).symm
lemma ins_int (i : Fin (N+1)) (F : Cf (N+1) → ℝ) : Integrable (fun p : Space × Cf N => F (ins i p.1 p.2)) (volume.prod volume) ↔ Integrable F :=
  (ins_mp i).integrable_comp_emb (MeasurableEquiv.measurableEmbedding _)
lemma HI.s1 {F : Cf (N+1) → ℝ} {t} (h : HI F t) (i) : HI (fun y => ∫ a, F (ins i a y)) t :=
  have k := (ins_int i F).2 h.1
  ⟨k.integral_prod_right, (integral_prod_symm _ k).symm.trans (((ins_mp i).integral_comp' F).trans h.2)⟩
lemma HI.s2 {F : Cf (N+1) → ℝ} {t} (h : HI F t) (i) : HI (fun a => ∫ y, F (ins i a y)) t :=
  have k := (ins_int i F).2 h.1
  ⟨k.integral_prod_left, (integral_prod _ k).symm.trans (((ins_mp i).integral_comp' F).trans h.2)⟩
lemma ins_s1 (i : Fin (N+1)) (y) : Smo (fun a => ins i a y) := by
  rw [contDiff_pi, Fin.forall_iff_succAbove i]; simp only [ins1,ins2]; exact ⟨by fun_prop, fun _ => by fun_prop⟩
lemma ins_s2 (i : Fin (N+1)) (a) : Smo (fun y => ins i a y) := by
  rw [contDiff_pi, Fin.forall_iff_succAbove i]; simp only [ins1,ins2]; exact ⟨by fun_prop, fun _ => by fun_prop⟩
lemma TF.s1 {f : Cf (N+1) → ℝ} (h : TF f) (i y) : TF (fun a => f (ins i a y)) :=
  ⟨h.s.comp (ins_s1 i y), .intro (h.c.image (continuous_apply i)) fun a k => image_eq_zero_of_notMem_tsupport fun m => k ⟨_,m,by simp⟩⟩
lemma TF.s2 {f : Cf (N+1) → ℝ} (h : TF f) (i a) : TF (fun y => f (ins i a y)) :=
  ⟨h.s.comp (ins_s2 i a), .intro (IsCompact.image h.c (f := fun x j => x (i.succAbove j)) (by fun_prop)) fun a k => image_eq_zero_of_notMem_tsupport fun m => k ⟨_,m,by simp⟩⟩
lemma D_s1 {f : Cf (N+1) → ℝ} (h : Smo f) (i y a k) : D (ee k) (fun a => f (ins i a y)) a = D (dr i k) f (ins i a y) :=
  D_aff h (ins_s1 i y) fun t => by rw [funext_iff, Fin.forall_iff_succAbove i]; /-> ⊢ ins i (a + t • ee k) y i = (ins i a y + t • dr i k) i ∧ ∀ (i_1 : Fin N), ins i (a + t • ee k) y (i.succAbove i_1) = (ins i a y + t • dr i k) (i.succAbove i_1) -/ simp [dr]
lemma D_s2 {f : Cf (N+1) → ℝ} (h : Smo f) (i y a j k) : D (dr j k) (fun y => f (ins i a y)) y = D (dr (i.succAbove j) k) f (ins i a y) :=
  D_aff h (ins_s2 i a) fun t => by rw [funext_iff, Fin.forall_iff_succAbove i]; /-> ⊢ ins i a (y + t • dr j k) i = (ins i a y + t • dr (i.succAbove j) k) i ∧ ∀ (i_1 : Fin N), ins i a (y + t • dr j k) (i.succAbove i_1) = (ins i a y + t • dr (i.succAbove j) k) (i.succAbove i_1) -/ simp [dr, Pi.single_apply]
def kk (f g : Cf N → ℝ) (x : Cf N) := ∑ i, ∑ k, D (dr i k) f x*D (dr i k) g x/2
def nn (f g : Cf N → ℝ) := ∫ x, f x*g x
def KK (f g : Cf N → ℝ) := ∫ x, kk f g x
def QQ (P f g : Cf N → ℝ) := ∫ x, kk f g x+P x*(f x*g x)
variable {f g u P R : Cf N → ℝ}
lemma TF.n (h : TF f) (k : TF g) : HI (fun x => f x*g x) (nn f g) := hi (h.int _ (h.s.mul k.s).continuous)
lemma TF.k (h : TF f) (k : TF g) : HI (kk f g) (KK f g) := hi (by have := h.s; have := k.s; unfold kk; /-> this✝ : ContDiff ℝ (↑⊤) f;  this : ContDiff ℝ (↑⊤) g  ⊢ Integrable (fun x => ∑ i, ∑ k, D (dr i k) f x * D (dr i k) g x / 2) volume -/ exact h.int _)
lemma nn0 (f : Cf N → ℝ) : 0 ≤ nn f f := integral_nonneg fun _ => mul_self_nonneg _
lemma KK0 (f : Cf N → ℝ) : 0 ≤ KK f f := integral_nonneg fun _ => by simp only [kk, ← sq, Pi.zero_apply]; /-> ⊢ 0 ≤ ∑ x, ∑ x_1, D (dr x x_1) f x✝ ^ 2 / 2 -/ positivity
def Sml (P : Cf N → ℝ) := ∀ e > (0:ℝ), ∃ C, ∀ f, TF f → ∃ a, HI (fun x => P x*f x^2) a ∧ |a| ≤ e*KK f f+C*nn f f
lemma Sml.const (c : ℝ) : Sml (fun _ : Cf N => c) := fun e p => ⟨|c|, fun f h => ⟨_, ((h.n h).sm c).cg (by intro; ring), by
  --> ⊢ |c * nn f f| ≤ e * KK f f + |c| * nn f f
  rw [abs_mul, abs_of_nonneg (nn0 f)]; /-> ⊢ |c| * nn f f ≤ e * KK f f + |c| * nn f f -/ nlinarith [KK0 f]⟩⟩
lemma Sml.add (h : Sml P) (k : Sml R) : Sml (fun x => P x+R x) := by
  intro e p
  --> e : ℝ;  p : e > 0
  --> ⊢ ∃ C, ∀ (f : Cf N → ℝ), TF f → ∃ a, HI (fun x => (fun x => P x + R x) x * f x ^ 2) a ∧ |a| ≤ e * KK f f + C * nn f f
  obtain ⟨C,h⟩ := h _ (half_pos p); obtain ⟨B,k⟩ := k _ (half_pos p)
  --> C : ℝ
  --> h : ∀ (f : Cf N → ℝ), TF f → ∃ a, HI (fun x => P x * f x ^ 2) a ∧ |a| ≤ e / 2 * KK f f + C * nn f f
  --> B : ℝ
  --> k : ∀ (f : Cf N → ℝ), TF f → ∃ a, HI (fun x => R x * f x ^ 2) a ∧ |a| ≤ e / 2 * KK f f + B * nn f f
  refine ⟨C+B, fun f t => ?_⟩
  --> f : Cf N → ℝ;  t : TF f
  --> ⊢ ∃ a, HI (fun x => (fun x => P x + R x) x * f x ^ 2) a ∧ |a| ≤ e * KK f f + (C + B) * nn f f
  obtain ⟨a,h,_⟩ := h f t; obtain ⟨b,k,_⟩ := k f t
  --> a : ℝ;  h : HI (fun x => P x * f x ^ 2) a;  right✝¹ : |a| ≤ e / 2 * KK f f + C * nn f f;  b : ℝ
  --> k : HI (fun x => R x * f x ^ 2) b;  right✝ : |b| ≤ e / 2 * KK f f + B * nn f f
  exact ⟨_, (h.add k).cg (by intro; ring), by linarith [abs_add_le a b]⟩
lemma Sml.sm (h : Sml P) (c : ℝ) : Sml (fun x => c*P x) := by
  by_cases z : c = 0
  --> z : c = 0
  · simpa [z] using Sml.const 0
  --> z : ¬c = 0
  intro e p
  --> e : ℝ;  p : e > 0
  --> ⊢ ∃ C, ∀ (f : Cf N → ℝ), TF f → ∃ a, HI (fun x => (fun x => c * P x) x * f x ^ 2) a ∧ |a| ≤ e * KK f f + C * nn f f
  obtain ⟨C,h⟩ := h (e/|c|) (by positivity)
  --> C : ℝ
  --> h : ∀ (f : Cf N → ℝ), TF f → ∃ a, HI (fun x => P x * f x ^ 2) a ∧ |a| ≤ e / |c| * KK f f + C * nn f f
  refine ⟨|c| *C, fun f t => ?_⟩
  --> f : Cf N → ℝ;  t : TF f
  --> ⊢ ∃ a, HI (fun x => (fun x => c * P x) x * f x ^ 2) a ∧ |a| ≤ e * KK f f + |c| * C * nn f f
  obtain ⟨a,h,k⟩ := h f t
  --> a : ℝ;  h : HI (fun x => P x * f x ^ 2) a;  k : |a| ≤ e / |c| * KK f f + C * nn f f
  refine ⟨_, (h.sm c).cg (by intro; ring), ?_⟩
  --> ⊢ |c * a| ≤ e * KK f f + |c| * C * nn f f
  rw [abs_mul]; refine (mul_le_mul_of_nonneg_left k (abs_nonneg c)).trans (le_of_eq ?_); /-> ⊢ |c| * (e / |c| * KK f f + C * nn f f) = e * KK f f + |c| * C * nn f f -/ field_simp
lemma Sml.sub (h : Sml P) (k : Sml R) : Sml (fun x => P x-R x) := by simpa [sub_eq_add_neg] using h.add (k.sm (-1))
lemma Sml.sum {P : Fin N → Cf N → ℝ} (s : Finset (Fin N)) (h : ∀ i, Sml (P i)) : Sml (fun x => ∑ i∈s, P i x) := by
  induction s using Finset.induction with
  --> ⊢ Sml fun x => ∑ i ∈ ∅, P i x
  | empty => simpa using Sml.const 0
  --> a : Fin N;  n : a ∉ s;  k : Sml fun x => ∑ i ∈ s, P i x  ⊢ Sml fun x => ∑ i ∈ insert a s, P i x
  | insert a s n k => simpa [sum_insert n] using (h a).add k
lemma Sml.cou (i : Fin (N+1)) (c : Cf N → Space) (hc : Continuous c) : Sml (fun x : Cf (N+1) => 1/‖x i-c (fun j => x (i.succAbove j))‖) := by
  refine fun e p => ⟨2/e, fun f h => ?_⟩
  --> e : ℝ;  p : e > 0;  f : Cf (N + 1) → ℝ;  h : TF f
  --> ⊢ ∃ a, HI (fun x => (fun x => …) x * f x ^ 2) a ∧ |a| ≤ e * KK f f + 2 / e * nn f f
  have s := h.s; have fc := s.continuous
  --> s : ContDiff ℝ (↑⊤) f;  fc : Continuous f
  have G := hi (h.int (fun x => e/2*∑ k, D (dr i k) f x^2+2/e*f x^2))
  --> G : HI (fun x => e / 2 * ∑ k, D (dr i k) f x ^ 2 + 2 / e * f x ^ 2) (∫ (x : Cf (N + 1)), e / 2 * ∑ k, D (dr i k) f x ^ 2 + 2 / e * f x ^ 2)
  let F := fun x : Cf (N+1) => 1/‖x i-c (fun j => x (i.succAbove j))‖*f x^2
  have F0 x : 0 ≤ F x := by positivity
  have b y : ∫ a, F (ins i a y) ≤ ∫ a, e/2*∑ k, D (dr i k) f (ins i a y)^2+2/e*f (ins i a y)^2 := by
    have t := h.s1 i y
    --> t : TF fun a => f (ins i a y)
    have n := hi (t.int _ (t.s.pow 2).continuous)
    --> n : HI (fun x => f (ins i x y) ^ 2) (∫ (x : Space), f (ins i x y) ^ 2)
    have H := hardy2 t (c y)
    --> H : Integrable (fun x => (1 / ‖x - c y‖) ^ 2 * f (ins i x y) ^ 2) volume ∧ ∫ (x : Space), (1 / ‖x - c y‖) ^ 2 * f (ins i x y) ^ 2 ≤ 4 * ∫ (x : Space), gr (fun a => f (ins i a y)) x
    have a := (hi (t.ic (c y))).le (((hi H.1).sm (e/8)).add (n.sm (2/e))) fun x => by
      --> x : Space
      --> ⊢ 1 / ‖x - c y‖ * f (ins i x y) ^ 2 ≤ e / 8 * ((1 / ‖x - c y‖) ^ 2 * f (ins i x y) ^ 2) + 2 / e * f (ins i x y) ^ 2
      generalize 1/‖x-c y‖ = r
      --> r : ℝ  ⊢ r * f (ins i x y) ^ 2 ≤ e / 8 * (r ^ 2 * f (ins i x y) ^ 2) + 2 / e * f (ins i x y) ^ 2
      have : r ≤ e/8*r^2+2/e := by field_simp; /-> ⊢ r * e * 8 ≤ r ^ 2 * e ^ 2 + 8 * 2 -/ nlinarith [sq_nonneg (e*r-4)]
      nlinarith [sq_nonneg (f (ins i x y))]
    --> a : ∫ (x : Space), 1 / ‖x - c y‖ * f (ins i x y) ^ 2 ≤ (e / 8 * ∫ (x : Space), (1 / ‖x - c y‖) ^ 2 * f (ins i x y) ^ 2) + 2 / e * ∫ (x : Space), f (ins i x y) ^ 2
    have := ((t.ig1.sm (e/2)).add (n.sm (2/e))).2
    --> this : ∫ (x : Space), (fun x => e / 2 * gr (fun a => f (ins i a y)) x + 2 / e * f (ins i x y) ^ 2) x = (e / 2 * ∫ (x : Space), gr (fun a => f (ins i a y)) x) + 2 / e * ∫ (x : Space), f (ins i x y) ^ 2
    simp only [gr, D_s1 s] at this H
    --> this : ∫ (x : Space), e / 2 * ∑ x_1, D (dr i x_1) f (ins i x y) ^ 2 + 2 / e * f (ins i x y) ^ 2 = (e / 2 * ∫ (x : Space), ∑ x_1, D (dr i x_1) f (ins i x y) ^ 2) + …
    --> H : … ∧ … ≤ 4 * ∫ (x : Space), ∑ x_1, D (dr i x_1) f (ins i x y) ^ 2
    simp only [F,ins1,ins2]; rw [this]; /-> ⊢ ∫ (a : Space), 1 / ‖a - c fun j => y j‖ * f (ins i a y) ^ 2 ≤ (e / 2 * ∫ (x : Space), ∑ x_1, D (dr i x_1) f (ins i x y) ^ 2) + 2 / e * ∫ (x : Space), f (ins i x y) ^ 2 -/ nlinarith [H.2]
  have m : AEStronglyMeasurable (fun p : Space × Cf N => F (ins i p.1 p.2)) (volume.prod volume) :=
    ((show Measurable F by fun_prop).comp (ins_mp i).measurable).aestronglyMeasurable
  have I : Integrable F := by
    rw [← ins_int i, integrable_prod_iff' m]
    --> ⊢ (∀ᵐ (y : Cf N), Integrable (fun x => F (ins i (x, y).1 (x, y).2)) volume) ∧ Integrable (fun y => ∫ (x : Space), ‖F (ins i (x, y).1 (x, y).2)‖) volume
    refine ⟨ae_of_all _ fun y => by simpa [F] using (h.s1 i y).ic (c y), (G.s1 i).1.mono' m.prod_swap.norm.integral_prod_right' (ae_of_all _ fun y => ?_)⟩
    --> y : Cf N
    --> ⊢ ‖…‖ ≤ ∫ (a : Space), e / 2 * ∑ k, D (dr i k) f (ins i a y) ^ 2 + 2 / e * f (ins i a y) ^ 2
    simp only [Real.norm_of_nonneg (F0 _)]
    --> ⊢ ‖∫ (x : Space), F (ins i x y)‖ ≤ …
    rw [Real.norm_of_nonneg (integral_nonneg fun _ => F0 _)]; /-> ⊢ ∫ (x : Space), F (ins i x y) ≤ … -/ exact b y
  refine ⟨_, hi I, ?_⟩
  --> ⊢ |∫ (x : Cf (N + 1)), …| ≤ e * KK f f + 2 / e * nn f f
  rw [abs_of_nonneg (integral_nonneg F0)]
  --> ⊢ … ≤ e * KK f f + 2 / e * nn f f
  refine (((hi I).s1 i).le (G.s1 i) b).trans (G.le (((h.k h).sm e).add ((h.n h).sm _)) fun x => ?_)
  --> x : Cf (N + 1)
  --> ⊢ e / 2 * ∑ k, D (dr i k) f x ^ 2 + 2 / e * f x ^ 2 ≤ e * kk f f x + 2 / e * (f x * f x)
  have := single_le_sum (f := fun i => ∑ k, D (dr i k) f x^2) (fun _ _ => by positivity) (mem_univ i)
  --> this : ∑ k, D (dr i k) f x ^ 2 ≤ ∑ x_1, ∑ k, D (dr x_1 k) f x ^ 2
  simp only [kk, ← sq, ← sum_div]; /-> ⊢ … ≤ e * ((∑ i, ∑ i_1, D (dr i i_1) f x ^ 2) / 2) + 2 / e * f x ^ 2 -/ nlinarith
def pot (N : ℕ) (E : ℝ) (x : Cf N) := coulomb nuclei x+nuclearRepulsion nuclei-E
lemma cou_eq (l) (x : Cf N) : coulomb l x = 1/2*∑ i, ∑ j, 1/‖x i-x j‖-∑ i, VV l (x i) := …  -- left out, as it's much like another proof
lemma Sml.V (i : Fin (N+1)) (l) : Sml (fun x : Cf (N+1) => VV l (x i)) := by
  induction l with
  --> ⊢ Sml fun x => VV [] (x i)
  | nil => exact Sml.const 0
  --> a : ℝ × Space;  h : Sml fun x => VV l (x i)  ⊢ Sml fun x => VV (a :: l) (x i)
  | cons a l h => simpa [VV, div_eq_mul_inv] using ((Sml.cou i (fun _ => a.2) continuous_const).sm a.1).add h
lemma spot (N E) : Sml (pot (N+1) E) := by
  unfold pot; simp only [cou_eq]
  --> ⊢ Sml fun x => 1 / 2 * ∑ i, ∑ j, 1 / ‖x i - x j‖ - ∑ i, VV nuclei (x i) + nuclearRepulsion nuclei - E
  refine ((((Sml.sum _ fun i => Sml.sum _ ?_).sm _).sub (Sml.sum _ fun i => .V i _)).add (.const _)).sub (.const _)
  --> i : Fin (N + 1)  ⊢ ∀ (i_1 : Fin (N + 1)), Sml fun x => 1 / ‖x i - x i_1‖
  rw [Fin.forall_iff_succAbove i]
  --> ⊢ (Sml fun x => 1 / ‖x i - x i‖) ∧ ∀ (i_1 : Fin N), Sml fun x => 1 / ‖x i - x (i.succAbove i_1)‖
  exact ⟨by simpa using Sml.const 0, fun j => Sml.cou i (· j) (by fun_prop)⟩
lemma Sml.i (p : Sml P) (h : TF f) (k : TF g) : Integrable (fun x => P x*(f x*g x)) := by
  obtain ⟨C,p⟩ := p 1 one_pos
  --> C : ℝ
  --> p : ∀ (f : Cf N → ℝ), TF f → ∃ a, HI (fun x => P x * f x ^ 2) a ∧ |a| ≤ 1 * KK f f + C * nn f f
  obtain ⟨_,a,_⟩ := p _ (h.add k); obtain ⟨_,b,_⟩ := p _ (h.sub k)
  --> a : HI (fun x => P x * (f x + g x) ^ 2) w✝¹
  --> right✝¹ : |w✝¹| ≤ (1 * KK (fun x => f x + g x) fun x => f x + g x) + C * nn (fun x => f x + g x) fun x => f x + g x
  --> b : HI (fun x => P x * (f x - g x) ^ 2) w✝
  --> right✝ : |w✝| ≤ (1 * KK (fun x => f x - g x) fun x => f x - g x) + C * nn (fun x => f x - g x) fun x => f x - g x
  exact (((a.sub b).sm (1/4)).cg (by intro; ring)).1
lemma Sml.q (p : Sml P) (h : TF f) (k : TF g) : HI (fun x => kk f g x+P x*(f x*g x)) (QQ P f g) := hi ((h.k k).1.add (p.i h k))
def H1 (f : Cf N → ℝ) := KK f f+nn f f
lemma H10 (f : Cf N → ℝ) : 0 ≤ H1 f := add_nonneg (KK0 f) (nn0 f)
lemma TF.h (h : TF f) : HI (fun x => kk f f x+f x*f x) (H1 f) := (h.k h).add (h.n h)
lemma Sml.b (p : Sml P) : ∃ C > 0, ∀ f, TF f → QQ P f f ≤ C*H1 f ∧ H1 f ≤ 2*QQ P f f+C*nn f f := by
  obtain ⟨C,p⟩ := p (1/2) (by norm_num)
  --> C : ℝ
  --> p : ∀ (f : Cf N → ℝ), TF f → ∃ a, HI (fun x => P x * f x ^ 2) a ∧ |a| ≤ 1 / 2 * KK f f + C * nn f f
  refine ⟨2*|C|+2, by positivity, fun f h => ?_⟩
  --> f : Cf N → ℝ;  h : TF f
  --> ⊢ QQ P f f ≤ (2 * |C| + 2) * H1 f ∧ H1 f ≤ 2 * QQ P f f + (2 * |C| + 2) * nn f f
  obtain ⟨a,i,b⟩ := p f h
  --> a : ℝ;  i : HI (fun x => P x * f x ^ 2) a;  b : |a| ≤ 1 / 2 * KK f f + C * nn f f
  have : QQ P f f = KK f f+a := (((h.k h).add i).cg (by intro; ring)).2
  rw [abs_le] at b; rw [this,H1]
  --> b : -(1 / 2 * KK f f + C * nn f f) ≤ a ∧ a ≤ 1 / 2 * KK f f + C * nn f f
  --> ⊢ KK f f + a ≤ (2 * |C| + 2) * (KK f f + nn f f) ∧ KK f f + nn f f ≤ 2 * (KK f f + a) + (2 * |C| + 2) * nn f f
  constructor <;> nlinarith [KK0 f, nn0 f, abs_nonneg C, le_abs_self C]
def GE0 (N up : ℕ) := (molecule N up nuclei).groundEnergy
lemma en_eq {f : Cf (N+1) → ℝ} {up} (h : (molecule (N+1) up nuclei).IsState f) (E) : TF f ∧ nn f f = 1 ∧ (molecule (N+1) up nuclei).energy f = QQ (pot _ E) f f+E := by
  have t : TF f := ⟨h.1,h.2.1⟩
  have n : nn f f = 1 := by simpa [nn,sq] using h.2.2.2
  have := ((spot N E).q t t).add ((t.n t).sm E)
  --> this : HI (fun x => kk f f x + pot (N + 1) E x * (f x * f x) + E * (f x * f x)) (QQ (pot (N + 1) E) f f + E * nn f f)
  rw [n,mul_one] at this
  --> this : HI (fun x => kk f f x + pot (N + 1) E x * (f x * f x) + E * (f x * f x)) (QQ (pot (N + 1) E) f f + E)
  refine ⟨t,n,(this.cg fun x => ?_).2⟩
  --> x : Cf (N + 1)
  --> ⊢ kk f f x + pot (N + 1) E x * (f x * f x) + E * (f x * f x) = kinetic (molecule (N + 1) up nuclei).mass f x + (molecule (N + 1) up nuclei).potential x * f x ^ 2
  simp only [kk,kinetic,molecule,pot,D,dr,ee,sq,mul_one]; /-> ⊢ ∑ i, ∑ k, (fderiv ℝ f x) (Pi.single i (EuclideanSpace.single k 1)) * (fderiv ℝ f x) (Pi.single i (EuclideanSpace.single k 1)) / 2 + (coulomb nuclei x + nuclearRepulsion nuclei - E) * (f x * f x) + E * (f x * f x) = ∑ x_1, ∑ x_2, (fderiv ℝ f x) (Pi.single x_1 (EuclideanSpace.single x_2 1)) * (fderiv ℝ f x) (Pi.single x_1 (EuclideanSpace.single x_2 1)) / 2 + (coulomb nuclei x + nuclearRepulsion nuclei) * (f x * f x) -/ ring
lemma QQ_sm (h : TF f) (c : ℝ) : QQ P (fun x => c*f x) (fun x => c*f x) = c^2*QQ P f f := by
  unfold QQ; rw [← integral_const_mul]; congr 1; ext x
  --> x : Cf N
  --> ⊢ kk (fun x => c * f x) (fun x => c * f x) x + P x * ((fun x => c * f x) x * (fun x => c * f x) x) = c ^ 2 * (kk f f x + P x * (f x * f x))
  simp only [kk,D_mul contDiff_const h.s,D_const,zero_mul,zero_add,mul_add,mul_sum]
  --> ⊢ ∑ x_1, ∑ x_2, c * D (dr x_1 x_2) f x * (c * D (dr x_1 x_2) f x) / 2 + P x * (c * f x * (c * f x)) = ∑ x_1, ∑ i, c ^ 2 * (D (dr x_1 i) f x * D (dr x_1 i) f x / 2) + c ^ 2 * (P x * (f x * f x))
  congr 1
  --> ⊢ ∑ x_1, ∑ x_2, c * D (dr x_1 x_2) f x * (c * D (dr x_1 x_2) f x) / 2 = ∑ x_1, ∑ i, c ^ 2 * (D (dr x_1 i) f x * D (dr x_1 i) f x / 2)
  · congr! 2; /-> x✝¹ : Fin N;  a✝¹ : x✝¹ ∈ univ;  x✝ : Fin 3;  a✝ : x✝ ∈ univ  ⊢ c * D (dr x✝¹ x✝) f x * (c * D (dr x✝¹ x✝) f x) / 2 = c ^ 2 * (D (dr x✝¹ x✝) f x * D (dr x✝¹ x✝) f x / 2) -/ ring
  --> ⊢ P x * (c * f x * (c * f x)) = c ^ 2 * (P x * (f x * f x))
  · ring
lemma mkst {up} (h : TF f) (p : Pauli up f) (z : f ≠ 0) : ∃ c : ℝ, 0 < c ∧ (molecule N up nuclei).IsState (fun x => c*f x) := by
  obtain ⟨x,z⟩ := Function.ne_iff.1 z
  --> x : Cf N;  z : f x ≠ 0 x
  have : 0 < nn f f := integral_pos_of_integrable_nonneg_nonzero (x := x) (h.s.mul h.s).continuous (h.n h).1 (fun _ => mul_self_nonneg _) (by simpa using z)
  refine ⟨(√(nn f f))⁻¹, by positivity, (h.sm _).s, (h.sm _).c, fun i j a b x => by simp [p i j a b x], ?_⟩
  --> ⊢ ∫ (x : Fin N → Space), (fun x => (√(nn f f))⁻¹ * f x) x ^ 2 = 1
  simp only [mul_pow,integral_const_mul,inv_pow,Real.sq_sqrt this.le]
  --> ⊢ (nn f f)⁻¹ * ∫ (a : Fin N → Space), f a ^ 2 = 1
  simp only [sq]; /-> ⊢ (nn f f)⁻¹ * ∫ (a : Fin N → Space), f a * f a = 1 -/ exact inv_mul_cancel₀ this.ne'
lemma Qpos {f : Cf (N+1) → ℝ} {up} (h : TF f) (p : Pauli up f) : 0 ≤ QQ (pot _ (GE0 (N+1) up)) f f := by
  by_cases z : f = 0
  --> z : f = 0
  · simp [z,QQ,kk,D]
  --> z : ¬f = 0
  obtain ⟨c,c0,s⟩ := mkst h p z
  --> c : ℝ;  c0 : 0 < c;  s : (molecule (N + 1) up nuclei).IsState fun x => c * f x
  obtain ⟨C,_,b⟩ := (spot N 0).b
  --> C : ℝ;  left✝ : C > 0
  --> b : ∀ (f : Cf (N + 1) → ℝ), TF f → QQ (pot (N + 1) 0) f f ≤ C * H1 f ∧ H1 f ≤ 2 * QQ (pot (N + 1) 0) f f + C * nn f f
  have : GE0 (N+1) up ≤ _ := csInf_le ⟨-C/2, by
    --> ⊢ -C / 2 ∈ lowerBounds ((molecule (N + 1) up nuclei).energy '' {ψ | (molecule (N + 1) up nuclei).IsState ψ})
    rintro _ ⟨g,k,rfl⟩
    --> g : (Fin (N + 1) → Space) → ℝ;  k : g ∈ {ψ | (molecule (N + 1) up nuclei).IsState ψ}
    --> ⊢ -C / 2 ≤ (molecule (N + 1) up nuclei).energy g
    obtain ⟨t,n,e⟩ := en_eq k 0
    --> t : TF g;  n : nn g g = 1;  e : (molecule (N + 1) up nuclei).energy g = QQ (pot (N + 1) 0) g g + 0
    have := (b g t).2; rw [n] at this; linarith [H10 g]⟩ ⟨_,s,rfl⟩
  --> this : GE0 (N + 1) up ≤ (molecule (N + 1) up nuclei).energy fun x => c * f x
  rw [(en_eq s (GE0 (N+1) up)).2.2, QQ_sm h] at this
  --> this : GE0 (N + 1) up ≤ c ^ 2 * QQ (pot (N + 1) (GE0 (N + 1) up)) f f + GE0 (N + 1) up
  exact nonneg_of_mul_nonneg_right (by linarith) (pow_pos c0 2)
lemma Qge {f : Cf (N+1) → ℝ} {up} (h : TF f) (p : Pauli up f) (E) : (GE0 (N+1) up-E)*nn f f ≤ QQ (pot _ E) f f := by
  have := (((spot N (GE0 (N+1) up)).q h h).add ((h.n h).sm (GE0 (N+1) up-E))).eq ((spot N E).q h h) (by intro; unfold pot; /-> x✝ : Cf (N + 1)  ⊢ kk f f x✝ + (coulomb nuclei x✝ + nuclearRepulsion nuclei - GE0 (N + 1) up) * (f x✝ * f x✝) + (GE0 (N + 1) up - E) * (f x✝ * f x✝) = kk f f x✝ + (coulomb nuclei x✝ + nuclearRepulsion nuclei - E) * (f x✝ * f x✝) -/ ring)
  --> this : QQ (pot (N + 1) (GE0 (N + 1) up)) f f + (GE0 (N + 1) up - E) * nn f f = QQ (pot (N + 1) E) f f
  linarith [Qpos h p]
def pe (s : Equiv.Perm (Fin N)) (f : Cf N → ℝ) (x : Cf N) := f (x ∘ s)
lemma pe_s (s : Equiv.Perm (Fin N)) : Smo (fun x : Cf N => x ∘ s) := by unfold Function.comp; fun_prop
lemma TF.p (h : TF f) (s) : TF (pe s f) := ⟨h.s.comp (pe_s s), .intro (h.c.image (pe_s s.symm).continuous) fun x k =>
  image_eq_zero_of_notMem_tsupport (f := f) fun m => k ⟨_,m,by funext i; /-> i : Fin N  ⊢ (fun x => x ∘ ⇑(Equiv.symm s)) (x ∘ ⇑s) i = x i -/ simp⟩⟩
lemma exst (N up) : ∃ f, (molecule N up nuclei).IsState f := …  -- left out, as it's proved elsewhere
def Bo (A : (Cf N → ℝ) → Cf N → ℝ) := ∃ C > 0, ∀ f, TF f → TF (A f) ∧ H1 (A f) ≤ C*H1 f
lemma Bo.t {A} (h : Bo A) (t : TF f) : TF (A f) := by obtain ⟨_,_,h⟩ := h; /-> w✝ : ℝ;  left✝ : w✝ > 0;  h : ∀ (f : Cf N → ℝ), TF f → TF (A f) ∧ H1 (A f) ≤ w✝ * H1 f -/ exact (h f t).1
lemma kk_ex (h : TF f) (k : TF g) (t : ℝ) (x) : kk (fun x => f x+t*g x) (fun x => f x+t*g x) x = kk f f x+2*t*kk f g x+t^2*kk g g x := by
  simp only [kk,D_add h.s (k.sm t).s,D_mul contDiff_const k.s,D_const,mul_sum,← sum_add_distrib]; congr! 2; /-> x✝¹ : Fin N;  a✝¹ : x✝¹ ∈ univ;  x✝ : Fin 3;  a✝ : x✝ ∈ univ  ⊢ (D (dr x✝¹ x✝) f x + (0 * g x + t * D (dr x✝¹ x✝) g x)) * (D (dr x✝¹ x✝) f x + (0 * g x + t * D (dr x✝¹ x✝) g x)) / 2 = D (dr x✝¹ x✝) f x * D (dr x✝¹ x✝) f x / 2 + 2 * t * (D (dr x✝¹ x✝) f x * D (dr x✝¹ x✝) g x / 2) + t ^ 2 * (D (dr x✝¹ x✝) g x * D (dr x✝¹ x✝) g x / 2) -/ ring
lemma approx {up} {A} (b : Bo (N := N+1) A) {d : ℝ} (d0 : 0 < d)
    (H : ∀ f, TF f → Pauli up f → Pauli up (A f) ∧ d*nn f f ≤ QQ (pot _ (GE0 (N+1) up)) f (A f)) : False := by
  obtain ⟨B,B0,b⟩ := b
  --> B : ℝ;  B0 : B > 0;  b : ∀ (f : Cf (N + 1) → ℝ), TF f → TF (A f) ∧ H1 (A f) ≤ B * H1 f
  have S := spot N (GE0 (N+1) up)
  --> S : Sml (pot (N + 1) (GE0 (N + 1) up))
  obtain ⟨C,C0,c⟩ := S.b
  --> C : ℝ;  C0 : C > 0
  --> c : ∀ (f : Cf (N + 1) → ℝ), TF f → QQ (pot (N + 1) (GE0 (N + 1) up)) f f ≤ C * H1 f ∧ H1 f ≤ 2 * QQ (pot (N + 1) (GE0 (N + 1) up)) f f + C * nn f f
  obtain ⟨t,t0,e⟩ : ∃ t > 0, t*(C*(B*(2+C))) = d := ⟨d/(C*(B*(2+C))), by positivity, by field_simp⟩
  obtain ⟨_,⟨f,s,rfl⟩,l⟩ := exists_lt_of_csInf_lt (Set.Nonempty.image (molecule (N+1) up nuclei).energy (exst (N+1) up)) (lt_add_of_pos_right (GE0 (N+1) up) (show 0 < min 1 (t*d) by positivity))
  --> f : (Fin (N + 1) → Space) → ℝ
  --> s : f ∈ fun x => ContDiff ℝ (↑⊤) x ∧ HasCompactSupport x ∧ (molecule (N + 1) up nuclei).Allowed x ∧ ∫ (x_1 : Fin (N + 1) → Space), x x_1 ^ 2 = 1
  --> l : (molecule (N + 1) up nuclei).energy f < GE0 (N + 1) up + min 1 (t * d)
  obtain ⟨h,n,q⟩ := en_eq s (GE0 (N+1) up)
  --> h : TF f;  n : nn f f = 1
  --> q : (molecule (N + 1) up nuclei).energy f = QQ (pot (N + 1) (GE0 (N + 1) up)) f f + GE0 (N + 1) up
  have p : Pauli up f := s.2.2.1
  obtain ⟨p2,l2⟩ := H f h p
  --> p2 : Pauli up (A f);  l2 : d * nn f f ≤ QQ (pot (N + 1) (GE0 (N + 1) up)) f (A f)
  obtain ⟨k,b⟩ := b f h
  --> k : TF (A f);  b : H1 (A f) ≤ B * H1 f
  have c2 := (c f h).2
  --> c2 : H1 f ≤ 2 * QQ (pot (N + 1) (GE0 (N + 1) up)) f f + C * nn f f
  rw [n] at c2 l2
  --> l2 : d * 1 ≤ QQ (pot (N + 1) (GE0 (N + 1) up)) f (A f)
  --> c2 : H1 f ≤ 2 * QQ (pot (N + 1) (GE0 (N + 1) up)) f f + C * 1
  have : H1 f ≤ 2+C := by linarith [min_le_left 1 (t*d)]
  have u : _ ≤ C*(B*(2+C)) := (c _ k).1.trans (by gcongr; /-> ⊢ H1 (A f) ≤ B * (2 + C) -/ exact b.trans (by gcongr))
  --> u : QQ (pot (N + 1) (GE0 (N + 1) up)) (A f) (A f) ≤ C * (B * (2 + C))
  have z := Qpos (up := up) (h.add (k.sm (-t))) fun i j a b x => by simp only [p i j a b x,p2 i j a b x]; /-> i j : Fin (N + 1);  a : i ≠ j;  b : ↑i < up ↔ ↑j < up;  x : Fin (N + 1) → Space  ⊢ -f x + -t * -A f x = -(f x + -t * A f x) -/ ring
  --> z : 0 ≤ QQ (pot (N + 1) (GE0 (N + 1) up)) (fun x => f x + -t * A f x) fun x => f x + -t * A f x
  rw [(S.q (h.add (k.sm (-t))) (h.add (k.sm (-t)))).eq (((S.q h h).sub ((S.q h k).sm (2*t))).add ((S.q k k).sm (t^2))) (fun x => by rw [kk_ex h k]; ring)] at z
  --> z : 0 ≤ QQ (pot (N + 1) (GE0 (N + 1) up)) f f - 2 * t * QQ (pot (N + 1) (GE0 (N + 1) up)) f (A f) + t ^ 2 * QQ (pot (N + 1) (GE0 (N + 1) up)) (A f) (A f)
  subst e
  --> d0 : 0 < t * (C * (B * (2 + C)))
  --> H : ∀ (f : (Fin (N + 1) → Space) → ℝ), TF f → Pauli up f → Pauli up (A f) ∧ t * (C * (B * (2 + C))) * nn f f ≤ …
  --> l : (molecule (N + 1) up nuclei).energy f < GE0 (N + 1) up + min 1 (t * (t * (C * (B * (2 + C)))))
  --> l2 : t * (C * (B * (2 + C))) * 1 ≤ QQ (pot (N + 1) (GE0 (N + 1) up)) f (A f)
  linarith [min_le_right 1 (t*(t*(C*(B*(2+C))))), mul_le_mul_of_nonneg_left u (sq_nonneg t), mul_le_mul_of_nonneg_left l2 t0.le]
lemma Bo.add {A B} (a : Bo (N := N) A) (b : Bo B) (t : ℝ) : Bo (fun f x => A f x+t*B f x) := by
  obtain ⟨C,_,a⟩ := a; obtain ⟨K,_,b⟩ := b
  --> C : ℝ;  left✝¹ : C > 0;  a : ∀ (f : Cf N → ℝ), TF f → TF (A f) ∧ H1 (A f) ≤ C * H1 f;  K : ℝ
  --> left✝ : K > 0;  b : ∀ (f : Cf N → ℝ), TF f → TF (B f) ∧ H1 (B f) ≤ K * H1 f
  refine ⟨2*C+2*t^2*K, by positivity, fun f h => ?_⟩
  --> f : Cf N → ℝ;  h : TF f
  --> ⊢ TF ((fun f x => A f x + t * B f x) f) ∧ H1 ((fun f x => A f x + t * B f x) f) ≤ (2 * C + 2 * t ^ 2 * K) * H1 f
  obtain ⟨a,_⟩ := a f h; obtain ⟨b,_⟩ := b f h
  --> a : TF (A f);  right✝¹ : H1 (A f) ≤ C * H1 f;  b : TF (B f);  right✝ : H1 (B f) ≤ K * H1 f
  refine ⟨a.add (b.sm t), ((a.add (b.sm t)).h.le ((a.h.sm 2).add (b.h.sm (2*t^2))) fun x => ?_).trans (by nlinarith [sq_nonneg t])⟩
  --> x : Cf N
  --> ⊢ kk (fun x => A f x + t * B f x) (fun x => A f x + t * B f x) x + (A f x + t * B f x) * (A f x + t * B f x) ≤ 2 * (kk (A f) (A f) x + A f x * A f x) + 2 * t ^ 2 * (kk (B f) (B f) x + B f x * B f x)
  have z (f : Cf N → ℝ) : 0 ≤ kk f f x := by simp only [kk,← sq]; /-> ⊢ 0 ≤ ∑ x_1, ∑ x_2, D (dr x_1 x_2) f x ^ 2 / 2 -/ positivity
  have := (z _).trans_eq (kk_ex a b (-t) x)
  --> this : 0 ≤ kk (A f) (A f) x + 2 * -t * kk (A f) (B f) x + (-t) ^ 2 * kk (B f) (B f) x
  rw [kk_ex a b]; /-> ⊢ kk (A f) (A f) x + 2 * t * kk (A f) (B f) x + t ^ 2 * kk (B f) (B f) x + … ≤ … -/ linarith [sq_nonneg (A f x-t*B f x)]
lemma Bo.sum {A : Fin N → (Cf N → ℝ) → Cf N → ℝ} (s : Finset (Fin N)) (h : ∀ i, Bo (A i)) : Bo (fun f x => ∑ i∈s, A i f x) := by
  induction s using Finset.induction with
  --> ⊢ Bo fun f x => ∑ i ∈ ∅, A i f x
  | empty => exact ⟨1,one_pos,fun f t => ⟨by simpa using t.sm 0, by simpa [H1,KK,nn,kk] using H10 f⟩⟩
  --> a : Fin N;  n : a ∉ s;  k : Bo fun f x => ∑ i ∈ s, A i f x  ⊢ Bo fun f x => ∑ i ∈ insert a s, A i f x
  | insert a s n k => simpa [sum_insert n] using (h a).add k 1
lemma Bo.comp {A B} (a : Bo (N := N) A) (b : Bo B) : Bo (fun f => A (B f)) := by
  obtain ⟨C,_,a⟩ := a; obtain ⟨K,_,b⟩ := b
  --> C : ℝ;  left✝¹ : C > 0;  a : ∀ (f : Cf N → ℝ), TF f → TF (A f) ∧ H1 (A f) ≤ C * H1 f;  K : ℝ
  --> left✝ : K > 0;  b : ∀ (f : Cf N → ℝ), TF f → TF (B f) ∧ H1 (B f) ≤ K * H1 f
  refine ⟨C*K, by positivity, fun f h => ?_⟩
  --> f : Cf N → ℝ;  h : TF f  ⊢ TF ((fun f => A (B f)) f) ∧ H1 ((fun f => A (B f)) f) ≤ C * K * H1 f
  obtain ⟨b,_⟩ := b f h; obtain ⟨a,_⟩ := a _ b
  --> b : TF (B f);  right✝¹ : H1 (B f) ≤ K * H1 f;  a : TF (A (B f));  right✝ : H1 (A (B f)) ≤ C * H1 (B f)
  exact ⟨a, by nlinarith⟩
lemma int_pe (s : Equiv.Perm (Fin N)) (F : Cf N → ℝ) : ∫ x : Cf N, F (x ∘ s) = ∫ x, F x :=
  (volume_measurePreserving_piCongrLeft (fun _ => Space) s).symm.integral_comp' F
lemma kk_pe (h : TF f) (k : TF g) (s x) : kk (pe s f) (pe s g) x = kk f g (x ∘ s) := by
  have a {f : Cf N → ℝ} (h : TF f) i k : D (dr (s i) k) (pe s f) x = D (dr i k) f (x ∘ s) :=
    D_aff h.s (pe_s s) fun t => by funext j; /-> h✝ : TF f✝;  i : Fin N;  k : Fin 3;  t : ℝ;  j : Fin N  ⊢ ((x + t • dr (s i) k) ∘ ⇑s) j = (x ∘ ⇑s + t • dr i k) j -/ simp [dr,Pi.single_apply]
  unfold kk; rw [← Equiv.sum_comp s]; /-> ⊢ ∑ i, ∑ k, D (dr (s i) k) (pe s f) x * D (dr (s i) k) (pe s g) x / 2 = ∑ i, ∑ k, D (dr i k) f (x ∘ ⇑s) * D (dr i k) g (x ∘ ⇑s) / 2 -/ simp only [a h,a k]
def ext1 (S : Finset (Fin N)) (a : Fin N) (f : Cf N → ℝ) (x : Cf N) := f x-∑ j∈S, pe (Equiv.swap a j) f x
lemma Bo.ex (S : Finset (Fin N)) (a) : Bo (ext1 S a) := by
  have := Bo.add (A := fun f : Cf N → ℝ => f) ⟨1,one_pos,fun f h => ⟨h,by simp⟩⟩ (Bo.sum (A := fun j => pe (Equiv.swap a j)) S fun j => ⟨1,one_pos,fun f h => ⟨h.p _, by
    --> j : Fin N;  f : Cf N → ℝ;  h : TF f  ⊢ H1 (pe (Equiv.swap a j) f) ≤ 1 * H1 f
    simp only [H1,KK,nn,kk_pe h h,pe]; rw [int_pe _ (kk f f), int_pe _ (fun x => f x*f x),one_mul]⟩⟩) (-1)
  --> this : Bo fun f x => f x + -1 * ∑ i ∈ S, pe (Equiv.swap a i) f x
  unfold ext1; /-> ⊢ Bo fun f x => f x - ∑ j ∈ S, pe (Equiv.swap a j) f x -/ simpa [sub_eq_add_neg] using this
def An (S : Finset (Fin N)) (f : Cf N → ℝ) := ∀ i∈S, ∀ j∈S, i ≠ j → ∀ x, f (x ∘ Equiv.swap i j) = -f x
lemma sw_cj (x : Cf N) (s : Equiv.Perm (Fin N)) (a b) : (x ∘ s) ∘ Equiv.swap a b = (x ∘ Equiv.swap (s a) (s b)) ∘ s := by
  funext i; simp [s.injective.swap_apply]
lemma ext_sw {S : Finset (Fin N)} {a i j} (ia : a ≠ i) (ja : a ≠ j) (m : i∈S ↔ j∈S) (h : ∀ x, f (x ∘ Equiv.swap i j) = -f x) (x) : ext1 S a f (x ∘ Equiv.swap i j) = -ext1 S a f x := by
  simp only [ext1,pe]
  --> ⊢ f (x ∘ ⇑(Equiv.swap i j)) - ∑ j_1 ∈ S, f ((x ∘ ⇑(Equiv.swap i j)) ∘ ⇑(Equiv.swap a j_1)) = -(f x - ∑ j ∈ S, f (x ∘ ⇑(Equiv.swap a j)))
  conv_lhs => enter [2,2,l]; rw [sw_cj,h,Equiv.swap_apply_of_ne_of_ne ia ja]
  --> ⊢ f (x ∘ ⇑(Equiv.swap i j)) - ∑ l ∈ S, -f (x ∘ ⇑(Equiv.swap a ((Equiv.swap i j) l))) = …
  rw [h,sum_neg_distrib, sum_equiv (Equiv.swap i j) (t := S) (g := fun l => f (x ∘ Equiv.swap a l)) (by intro l; grind) (fun _ _ => rfl)]; /-> ⊢ -f x - -∑ i ∈ S, f (x ∘ ⇑(Equiv.swap a i)) = -(f x - ∑ j ∈ S, f (x ∘ ⇑(Equiv.swap a j))) -/ ring
lemma An.ex {S a} (h : An S f) (n : a ∉ S) : An (insert a S) (ext1 S a f) := by
  have k j (m : j∈S) x : ext1 S a f (x ∘ Equiv.swap a j) = -ext1 S a f x := by
    simp only [ext1,pe,← add_sum_erase S _ m]
    --> ⊢ f (x ∘ ⇑(Equiv.swap a j)) - (f ((x ∘ ⇑(Equiv.swap a j)) ∘ ⇑(Equiv.swap a j)) + ∑ j_1 ∈ S.erase j, f ((x ∘ ⇑(Equiv.swap a j)) ∘ ⇑(Equiv.swap a j_1))) = -(f x - (f (x ∘ ⇑(Equiv.swap a j)) + ∑ j ∈ S.erase j, f (x ∘ ⇑(Equiv.swap a j))))
    rw [show (x ∘ Equiv.swap a j) ∘ Equiv.swap a j = x by funext i; simp, sum_congr rfl (g := fun l => -f (x ∘ Equiv.swap a l)), sum_neg_distrib]; /-> ⊢ f (x ∘ ⇑(Equiv.swap a j)) - (f x + -∑ x_1 ∈ S.erase j, f (x ∘ ⇑(Equiv.swap a x_1))) = … -/ ring
    --> ⊢ ∀ x_1 ∈ S.erase j, f ((x ∘ ⇑(Equiv.swap a j)) ∘ ⇑(Equiv.swap a x_1)) = -f (x ∘ ⇑(Equiv.swap a x_1))
    intro l ml; rw [mem_erase] at ml
    --> l : Fin N;  ml : l ≠ j ∧ l ∈ S
    --> ⊢ f ((x ∘ ⇑(Equiv.swap a j)) ∘ ⇑(Equiv.swap a l)) = -f (x ∘ ⇑(Equiv.swap a l))
    rw [← h l ml.2 j m ml.1]; congr 1; funext i; simp only [Function.comp]; congr 1; /-> i : Fin N  ⊢ (Equiv.swap a j) ((Equiv.swap a l) i) = (Equiv.swap a l) ((Equiv.swap l j) i) -/ grind
  intro i mi j mj ne x
  --> i : Fin N;  mi : i ∈ insert a S;  j : Fin N;  mj : j ∈ insert a S;  ne : i ≠ j;  x : Fin N → Space
  --> ⊢ ext1 S a f (x ∘ ⇑(Equiv.swap i j)) = -ext1 S a f x
  rw [mem_insert] at mi mj
  --> mi : i = a ∨ i ∈ S;  mj : j = a ∨ j ∈ S
  rcases mi with rfl|mi
  --> n : i ∉ S;  k : ∀ j ∈ S, ∀ (x : Fin N → Space), ext1 S i f (x ∘ ⇑(Equiv.swap i j)) = -ext1 S i f x
  --> mj : j = i ∨ j ∈ S  ⊢ ext1 S i f (x ∘ ⇑(Equiv.swap i j)) = -ext1 S i f x
  · exact k j (by grind) x
  --> mi : i ∈ S
  rcases mj with rfl|mj
  --> n : j ∉ S;  k : ∀ j_1 ∈ S, ∀ (x : Fin N → Space), ext1 S j f (x ∘ ⇑(Equiv.swap j j_1)) = -ext1 S j f x
  --> ⊢ ext1 S j f (x ∘ ⇑(Equiv.swap i j)) = -ext1 S j f x
  · rw [Equiv.swap_comm]; /-> ⊢ ext1 S j f (x ∘ ⇑(Equiv.swap j i)) = -ext1 S j f x -/ exact k i mi x
  --> mj : j ∈ S
  exact ext_sw (by grind) (by grind) (by grind) (h i mi j mj ne) x
lemma nn_c (f g : Cf N → ℝ) : nn f g = nn g f := by simp only [nn,mul_comm]
lemma QQ_c (P f g : Cf N → ℝ) : QQ P f g = QQ P g f := by simp only [QQ,kk,mul_comm]
lemma QQ_ex {f g : Cf (N+1) → ℝ} {S a} (h : TF f) (k : TF g) (n : a ∉ S) (A : An (insert a S) g) (E) :
    QQ (pot _ E) (ext1 S a f) g = (S.card+1)*QQ (pot _ E) f g := by
  have p := spot N E
  --> p : Sml (pot (N + 1) E)
  rw [(p.q ((Bo.ex S a).t h) k).eq ((p.q h k).sub (HI.sum S fun j _ => p.q (h.p (Equiv.swap a j)) k))]
  --> ⊢ QQ (pot (N + 1) E) f g - ∑ i ∈ S, QQ (pot (N + 1) E) (pe (Equiv.swap a i) f) g = …
  · rw [sum_congr rfl (g := fun _ => -QQ (pot _ E) f g)]; simp; /-> ⊢ QQ (pot (N + 1) E) f g + ↑(#S) * QQ (pot (N + 1) E) f g = (↑(#S) + 1) * QQ (pot (N + 1) E) f g -/ ring
    --> ⊢ ∀ x ∈ S, QQ (pot (N + 1) E) (pe (Equiv.swap a x) f) g = -QQ (pot (N + 1) E) f g
    intro j m
    --> j : Fin (N + 1);  m : j ∈ S  ⊢ QQ (pot (N + 1) E) (pe (Equiv.swap a j) f) g = -QQ (pot (N + 1) E) f g
    have e : pe (Equiv.swap a j) g = fun x => -g x := funext (A a (by simp) j (by simp [m]) (by grind))
    generalize Equiv.swap a j = s at e
    --> s : Equiv.Perm (Fin (N + 1));  e : pe s g = fun x => -g x
    --> ⊢ QQ (pot (N + 1) E) (pe s f) g = -QQ (pot (N + 1) E) f g
    unfold QQ; rw [← int_pe s (fun x => kk f g x+_), ← integral_neg]; congr 1; ext x
    --> x : Cf (N + 1)
    --> ⊢ kk (pe s f) g x + pot (N + 1) E x * (pe s f x * g x) = -(kk f g (x ∘ ⇑s) + pot (N + 1) E (x ∘ ⇑s) * (f (x ∘ ⇑s) * g (x ∘ ⇑s)))
    have : pot _ E (x ∘ s) = pot _ E x := by
      simp only [pot,cou_eq]; congr 3
      --> ⊢ 1 / 2 * ∑ i, ∑ j, 1 / ‖(x ∘ ⇑s) i - (x ∘ ⇑s) j‖ = 1 / 2 * ∑ i, ∑ j, 1 / ‖x i - x j‖
      · congr 1; /-> ⊢ ∑ i, ∑ j, 1 / ‖(x ∘ ⇑s) i - (x ∘ ⇑s) j‖ = ∑ i, ∑ j, 1 / ‖x i - x j‖ -/ exact Fintype.sum_equiv s _ _ fun i => Fintype.sum_equiv s _ _ fun _ => rfl
      --> ⊢ ∑ i, VV nuclei ((x ∘ ⇑s) i) = ∑ i, VV nuclei (x i)
      · exact Fintype.sum_equiv s _ _ fun _ => rfl
    --> this : pot (N + 1) E (x ∘ ⇑s) = pot (N + 1) E x
    rw [← kk_pe h k,this,e,show g (x ∘ s) = -g x from congrFun e x]
    --> ⊢ … = -(kk (pe s f) (fun x => -g x) x + pot (N + 1) E x * (f (x ∘ ⇑s) * -g x))
    simp [kk,D,pe,neg_div,add_comm]
  --> ⊢ ∀ (x : Cf (N + 1)), kk (ext1 S a f) g x + pot (N + 1) E x * (ext1 S a f x * g x) = kk f g x + pot (N + 1) E x * (f x * g x) - ∑ i ∈ S, (kk (pe (Equiv.swap a i) f) g x + pot (N + 1) E x * (pe (Equiv.swap a i) f x * g x))
  · intro x; unfold ext1 kk
    --> x : Cf (N + 1)
    --> ⊢ ∑ i, ∑ k, D (dr i k) (fun x => f x - ∑ j ∈ S, pe (Equiv.swap a j) f x) x * D (dr i k) g x / 2 + pot (N + 1) E x * ((f x - ∑ j ∈ S, pe (Equiv.swap a j) f x) * g x) = ∑ i, ∑ k, D (dr i k) f x * D (dr i k) g x / 2 + pot (N + 1) E x * (f x * g x) - ∑ i ∈ S, (∑ i_1, ∑ k, D (dr i_1 k) (pe (Equiv.swap a i) f) x * D (dr i_1 k) g x / 2 + …)
    simp only [D_sub h.s (ContDiff.sum fun j _ => (h.p (Equiv.swap a j)).s),D_sum fun j => (h.p (Equiv.swap a j)).s,sub_mul,sub_div,sum_mul,sum_div,sum_sub_distrib,mul_sub,mul_sum,sum_add_distrib]
    simp only [sum_comm (t := S)]; ring
lemma nn_ex {f g : Cf (N+1) → ℝ} {S a} (h : TF f) (k : TF g) (n : a ∉ S) (A : An (insert a S) g) :
    nn (ext1 S a f) g = (S.card+1)*nn f g := by
  have e {f} (h : TF f) := (h.n k).eq (((spot N 0).q h k).sub ((spot N 1).q h k)) (by intro; unfold pot; /-> h✝ : TF f✝;  x✝ : Cf (N + 1)  ⊢ f x✝ * g x✝ = kk f g x✝ + (coulomb nuclei x✝ + nuclearRepulsion nuclei - 0) * (f x✝ * g x✝) - (kk f g x✝ + (coulomb nuclei x✝ + nuclearRepulsion nuclei - 1) * (f x✝ * g x✝)) -/ ring)
  --> e : ∀ {f : Cf (N + 1) → ℝ}, TF f → nn f g = QQ (pot (N + 1) 0) f g - QQ (pot (N + 1) 1) f g
  rw [e h,e ((Bo.ex S a).t h),QQ_ex h k n A,QQ_ex h k n A]; /-> ⊢ (↑(#S) + 1) * QQ (pot (N + 1) 0) f g - (↑(#S) + 1) * QQ (pot (N + 1) 1) f g = (↑(#S) + 1) * (QQ (pot (N + 1) 0) f g - QQ (pot (N + 1) 1) f g) -/ ring
end
lemma spin : GE0 16 8 ≤ GE0 16 9 := …  -- left out, as it's proved elsewhere
lemma D_ev {N} {w : Space → ℝ} (h : Smo w) (i j : Fin N) (k x) : D (dr j k) (fun x : Cf N => w (x i)) x = if i = j then D (ee k) w (x i) else 0 := by
  rw [D_aff (v := dr j k i) (u := fun x : Cf N => x i) h (by fun_prop) (fun _ => rfl)]
  --> ⊢ D (dr j k i) w (x i) = if i = j then D (ee k) w (x i) else 0
  by_cases e : i = j <;> simp [dr,e,D]
lemma Bo.w {N} {w : Space → ℝ} (s : Smo w) {C : ℝ} (b : ∀ x, w x^2 ≤ C ∧ ∀ k, D (ee k) w x^2 ≤ C) (i : Fin N) : Bo (fun f x => w (x i)*f x) := by
  have C0 : 0 ≤ C := (sq_nonneg _).trans (b 0).1
  have t : Smo (fun x : Cf N => w (x i)) := by fun_prop
  refine ⟨2*C+N*3*C+1, by positivity, fun f h => ⟨h.mul t, (h.mul t).h.le (h.h.sm _) fun x => ?_⟩⟩
  --> f : Cf N → ℝ;  h : TF f;  x : Cf N
  --> ⊢ kk (fun x => w (x i) * f x) (fun x => w (x i) * f x) x + w (x i) * f x * (w (x i) * f x) ≤ (2 * C + ↑N * 3 * C + 1) * (kk f f x + f x * f x)
  have : kk (fun x => w (x i)*f x) (fun x => w (x i)*f x) x ≤ ∑ j, ∑ k, (2*C*(D (dr j k) f x*D (dr j k) f x/2)+C*f x^2) := by
    refine sum_le_sum fun j _ => sum_le_sum fun k _ => ?_
    --> j : Fin N;  x✝¹ : j ∈ univ;  k : Fin 3;  x✝ : k ∈ univ
    --> ⊢ D (dr j k) (fun x => w (x i) * f x) x * D (dr j k) (fun x => w (x i) * f x) x / 2 ≤ … + C * f x ^ 2
    have : D (dr j k) (fun x : Cf N => w (x i)) x^2 ≤ C := by rw [D_ev s]; split_ifs; exact (b _).2 k; /-> h✝ : ¬i = j  ⊢ 0 ^ 2 ≤ C -/ simpa
    rw [D_mul t h.s]
    --> ⊢ (D (dr j k) (fun x => w (x i)) x * f x + w (x i) * D (dr j k) f x) * (D (dr j k) (fun x => w (x i)) x * f x + w (x i) * D (dr j k) f x) / 2 ≤ …
    generalize D (dr j k) (fun x : Cf N => w (x i)) x = a at *
    --> a : ℝ;  this : a ^ 2 ≤ C
    --> ⊢ (a * f x + w (x i) * D (dr j k) f x) * (a * f x + w (x i) * D (dr j k) f x) / 2 ≤ …
    linarith [sq_nonneg (a*f x-w (x i)*D (dr j k) f x), mul_le_mul_of_nonneg_right this (sq_nonneg (f x)), mul_le_mul_of_nonneg_right (b (x i)).1 (sq_nonneg (D (dr j k) f x))]
  have z : 0 ≤ kk f f x := by simp only [kk,← sq]; positivity
  have y : 0 ≤ (N*3*C+1)*kk f f x+(C+1)*f x^2 := by positivity
  simp only [sum_add_distrib,← mul_sum,sum_const,card_univ,Fintype.card_fin,nsmul_eq_mul,kk] at this y ⊢
  --> y : 0 ≤ (↑N * 3 * C + 1) * ∑ i, ∑ k, D (dr i k) f x * D (dr i k) f x / 2 + (C + 1) * f x ^ 2
  --> this : ∑ i_1, ∑ k, D (dr i_1 k) (fun x => w (x i) * f x) x * D (dr i_1 k) (fun x => w (x i) * f x) x / 2 ≤ 2 * C * ∑ i, ∑ i_1, D (dr i i_1) f x * D (dr i i_1) f x / 2 + C * (↑3 * (↑N * f x ^ 2))
  --> ⊢ ∑ i_1, ∑ k, D (dr i_1 k) (fun x => w (x i) * f x) x * D (dr i_1 k) (fun x => w (x i) * f x) x / 2 + w (x i) * f x * (w (x i) * f x) ≤ (2 * C + ↑N * 3 * C + 1) * (∑ i, ∑ k, D (dr i k) f x * D (dr i k) f x / 2 + f x * f x)
  push_cast at this
  --> this : … ≤ … + C * (3 * (↑N * f x ^ 2))
  linarith [mul_le_mul_of_nonneg_right (b (x i)).1 (sq_nonneg (f x))]
lemma ae_inj {N} : ∀ᵐ x : Cf (N+1), ∀ i j, j ≠ i → x i ≠ x j := by
  simp only [ae_all_iff]
  intro i j n
  obtain ⟨j,rfl⟩ := Fin.exists_succAbove_eq n
  have : ∀ᵐ p : Space × Cf N ∂(volume.prod volume), p.1 ≠ p.2 j := by
    rw [ae_iff]; simp only [not_not]
    rw [Measure.prod_apply_symm (measurableSet_eq_fun (by fun_prop) (by fun_prop))]; simp
  exact (volume_preserving_piFinSuccAbove (fun _ => Space) i).quasiMeasurePreserving.ae this
def ov {N} (i : Fin (N+1)) (u : Space → ℝ) (f : Cf (N+1) → ℝ) (y : Cf N) := ∫ a, u a*f (ins i a y)
lemma ov_cc {N} (i : Fin (N+1)) {u f} (c : Continuous u) (h : TF f) : Integrable (fun y => ov i u f y^2) ∧ Continuous (ov i u f) := by
  have k : Continuous (ov i u f) := by
    rw [← continuousOn_univ]
    --> ⊢ ContinuousOn (ov i u f) Set.univ
    refine continuousOn_integral_of_compact_support (h.c.image (continuous_apply i)) (Continuous.continuousOn ?_) fun y a _ k =>
      mul_eq_zero_of_right _ (image_eq_zero_of_notMem_tsupport fun m => k ⟨_,m,by simp⟩)
    --> ⊢ Continuous (Function.uncurry fun x y => u y * f (ins i y x))
    exact (c.comp continuous_snd).mul (h.s.continuous.comp (Continuous.finInsertNth i continuous_snd continuous_fst))
  refine ⟨(k.pow 2).integrable_of_hasCompactSupport (.intro (IsCompact.image h.c (f := fun x j => x (i.succAbove j)) (by fun_prop)) fun y n => ?_),k⟩
  --> y : Cf N;  n : y ∉ (fun x j => x (i.succAbove j)) '' tsupport f  ⊢ (ov i u f ^ 2) y = 0
  have zz a : f (ins i a y) = 0 := image_eq_zero_of_notMem_tsupport fun m => n ⟨_,m,by simp⟩
  simp [ov,zz]
lemma pauli {N up} {u} {f : Cf (N+1) → ℝ} (c : Continuous u) {T} (T0 : 0 < T) (I : Integrable (fun a => u a^2)) (b : ∫ a, u a^2 ≤ T) (h : TF f) (p : Pauli up f) :
    ∑ i, ∫ y, ov i u f y^2 ≤ 2*T*nn f f := by
  let G (i : Fin (N+1)) (x : Cf (N+1)) := u (x i)*ov i u f (fun j => x (i.succAbove j))
  have M i : MemLp (G i) 2 := by
    have := (ov_cc i c h).2
    --> this : Continuous (ov i u f)
    rw [memLp_two_iff_integrable_sq (Continuous.aestronglyMeasurable (by fun_prop)),← ins_int i]
    --> ⊢ Integrable (fun p => G i (ins i p.1 p.2) ^ 2) (volume.prod volume)
    simpa [G,mul_pow] using I.mul_prod (ov_cc i c h).1
  have GG i j : HI (fun x => G i x*G j x) (∫ x, G i x*G j x) := hi ((M i).integrable_mul (M j))
  have Gf i : HI (fun x => G i x*f x) (∫ y, ov i u f y^2) := by
    have k : Integrable (fun x => G i x*f x) := (M i).integrable_mul (q := 2) (h.s.continuous.memLp_of_hasCompactSupport h.c)
    refine ⟨k,((hi k).s1 i).2.symm.trans ?_⟩
    --> ⊢ ∫ (x : Cf N), (fun y => ∫ (a : Space), G i (ins i a y) * f (ins i a y)) x = ∫ (y : Cf N), ov i u f y ^ 2
    simp only [G,ins1,ins2,mul_right_comm _ (ov _ _ _ _),integral_mul_const,sq]; /-> ⊢ (∫ (x : Cf N), (∫ (a : Space), u a * f (ins i a x)) * ov i u f fun j => x j) = ∫ (y : Cf N), ov i u f y * ov i u f y -/ rfl
  have Gi i : ∫ x, G i x*G i x ≤ T*∫ y, ov i u f y^2 := by
    rw [← ((GG i i).s1 i).2]; simp only [G,ins1,ins2,← sq,mul_pow,integral_mul_const,integral_const_mul]; /-> ⊢ (∫ (a : Space), u a ^ 2) * ∫ (a : Cf N), (ov i u f fun j => a j) ^ 2 ≤ T * ∫ (y : Cf N), ov i u f y ^ 2 -/ gcongr
  have Ge i x : G i x = u (x i)*∫ a, u a*f (Function.update x i a) := by
    simp only [G,ov]; congr! 5 with a; /-> a : Space  ⊢ (ins i a fun j => x (i.succAbove j)) = Function.update x i a -/ exact Fin.insertNth_removeNth i a x
  have key S (A : An S f) : ∑ i∈S, ∫ y, ov i u f y^2 ≤ T*nn f f := by
    have O i (mi : i∈S) j (mj : j∈S) (n : j ≠ i) : ∫ x, G i x*G j x = 0 := by
      rw [← ((GG i j).s1 i).2]
      --> ⊢ ∫ (x : Cf N), (fun y => ∫ (a : Space), G i (ins i a y) * G j (ins i a y)) x = 0
      refine integral_eq_zero_of_ae (ae_of_all _ fun y => ?_)
      --> y : Cf N  ⊢ (fun y => ∫ (a : Space), G i (ins i a y) * G j (ins i a y)) y = 0 y
      let F a b := u a*(u b*f (Function.update (ins i a y) j b))
      have an a b : F a b = -F b a := by
        have : Function.update (ins i a y) j b = Function.update (ins i b y) j a ∘ Equiv.swap j i := by
          have : ins i a y = Function.update (ins i b y) i a := by simp [ins]
          rw [this]; funext l; have := ins1 i b y; simp only [Function.comp]; /-> l : Fin (N + 1);  this : ins i b y i = b  ⊢ Function.update (Function.update (ins i b y) i a) j b l = Function.update (ins i b y) j a ((Equiv.swap j i) l) -/ grind
        simp only [F]; rw [this,A j mj i mi n]; /-> ⊢ u a * (u b * -f (Function.update (ins i b y) j a)) = -(u b * (u a * f (Function.update (ins i b y) j a))) -/ ring
      have sw := integral_integral_swap (μ := volume) (ν := volume) (f := F) (Continuous.integrable_of_hasCompactSupport
        ((c.comp continuous_fst).mul ((c.comp continuous_snd).mul (h.s.continuous.comp (((ins_s1 i y).continuous.comp continuous_fst).update j continuous_snd))))
        (.intro (IsCompact.image h.c (f := fun x => (x i,x j)) (by fun_prop)) fun q k => mul_eq_zero_of_right _ (mul_eq_zero_of_right _ (image_eq_zero_of_notMem_tsupport fun m => k ⟨_,m,by simp [n.symm]⟩))))
      --> sw : ∫ (x : Space) (y : Space), F x y = ∫ (y : Space) (x : Space), F x y
      conv_rhs at sw => enter [2,b,2,a]; rw [an]
      --> sw : ∫ (x : Space) (y : Space), F x y = ∫ (b : Space) (a : Space), -F b a
      simp only [integral_neg] at sw
      --> sw : ∫ (x : Space) (y : Space), F x y = -∫ (x : Space) (y : Space), F x y
      have z : ∫ a, ∫ b, F a b = 0 := by linarith
      obtain ⟨l,e⟩ := Fin.exists_succAbove_eq n
      --> l : Fin N;  e : i.succAbove l = j
      have zz a : G i (ins i a y)*G j (ins i a y) = ov i u f y*u (y l)*∫ b, F a b := by
        rw [Ge j]; simp only [G,F,integral_const_mul,← e,ins1,ins2]; /-> ⊢ (u a * ov i u f fun j => y j) * (u (y l) * ∫ (a_1 : Space), u a_1 * f (Function.update (ins i a y) (i.succAbove l) a_1)) = ov i u f y * u (y l) * (u a * ∫ (a_1 : Space), u a_1 * f (Function.update (ins i a y) (i.succAbove l) a_1)) -/ ring
      simp only [zz]; rw [integral_const_mul,z]; /-> ⊢ ov i u f y * u (y l) * 0 = 0 y -/ simp
    have a := ((HI.sum S fun i _ => Gf i).sm (2*T)).le (((h.n h).sm (T^2)).add (HI.sum S fun i _ => HI.sum S fun j _ => GG i j)) fun x => by
      --> x : Cf (N + 1)
      --> ⊢ 2 * T * ∑ i ∈ S, G i x * f x ≤ T ^ 2 * (f x * f x) + ∑ i ∈ S, ∑ i_1 ∈ S, G i x * G i_1 x
      simp only [← mul_sum,← sum_mul]; /-> ⊢ 2 * T * ((∑ i ∈ S, G i x) * f x) ≤ T ^ 2 * (f x * f x) + (∑ i ∈ S, G i x) * ∑ i ∈ S, G i x -/ linarith [sq_nonneg (T*f x-∑ i∈S, G i x)]
    --> a : 2 * T * ∑ i ∈ S, ∫ (y : Cf N), ov i u f y ^ 2 ≤ T ^ 2 * nn f f + ∑ i ∈ S, ∑ i_1 ∈ S, ∫ (x : Cf (N + 1)), G i x * G i_1 x
    have : ∑ i∈S, ∑ j∈S, ∫ x, G i x*G j x ≤ T*∑ i∈S, ∫ y, ov i u f y^2 := by
      rw [mul_sum]; /-> ⊢ ∑ i ∈ S, ∑ j ∈ S, ∫ (x : Cf (N + 1)), G i x * G j x ≤ ∑ i ∈ S, T * ∫ (y : Cf N), ov i u f y ^ 2 -/ exact sum_le_sum fun i m => by rw [sum_eq_single_of_mem i m (O i m)]; /-> i : Fin (N + 1);  m : i ∈ S  ⊢ ∫ (x : Cf (N + 1)), G i x * G i x ≤ T * ∫ (y : Cf N), ov i u f y ^ 2 -/ exact Gi i
    exact le_of_mul_le_mul_left (by linarith) T0
  rw [← sum_filter_add_sum_filter_not univ (fun i : Fin (N+1) => i.val < up)]
  --> ⊢ (∑ x with ↑x < up, ∫ (y : Cf N), ov x u f y ^ 2) + ∑ x with ¬↑x < up, ∫ (y : Cf N), ov x u f y ^ 2 ≤ 2 * T * nn f f
  refine (add_le_add (key _ ?_) (key _ ?_)).trans (by linarith) <;>
  exact fun i a j b n => p i j n (by have := (mem_filter.1 a).2; have := (mem_filter.1 b).2; omega)
lemma pot_ins {N} (i : Fin (N+1)) (E a y) : pot _ E (ins i a y) = pot N E y-VV nuclei a+∑ j, 1/‖a-y j‖ := by
  simp only [pot,cou_eq,Fin.sum_univ_succAbove _ i,ins1,ins2,sum_add_distrib,sub_self,norm_zero,div_zero,norm_sub_rev _ a]; /-> ⊢ 1 / 2 * (0 + ∑ x, 1 / ‖a - y x‖ + (∑ x, 1 / ‖a - y x‖ + ∑ x, ∑ x_1, 1 / ‖y x - y x_1‖)) - (VV nuclei a + ∑ x, VV nuclei (y x)) + nuclearRepulsion nuclei - E = 1 / 2 * ∑ x, ∑ x_1, 1 / ‖y x - y x_1‖ - ∑ x, VV nuclei (y x) + nuclearRepulsion nuclei - E - VV nuclei a + ∑ x, 1 / ‖a - y x‖ -/ ring
theorem upper {w W : Space → ℝ} (s : Smo w) (w0 : ∀ x, 0 ≤ w x) {C I d : ℝ} (d0 : 0 < d) (b : ∀ x, w x^2 ≤ C ∧ ∀ k, D (ee k) w x^2 ≤ C)
    (cW : Continuous W) (u : Fin 3 → Space → ℝ) (T : Fin 3 → ℝ) (cu : ∀ k, Continuous (u k))
    (hT : ∀ k, 0 < T k ∧ Integrable (fun a => u k a^2) ∧ ∫ a, u k a^2 ≤ T k)
    (one : ∀ f, TF f → (∫ x, W x*f x^2)-∑ k, (∫ x, u k x*f x)^2 ≤ ∫ x, ∑ k, (D (ee k) w x*f x+w x*D (ee k) f x)*D (ee k) f x/2-VV nuclei x*(f x*(w x*f x)))
    (cl : ∀ x : Cf 17, (∀ i j, j ≠ i → x i ≠ x j) → d+2*∑ k, T k ≤ ∑ i, (W (x i)+w (x i)*(I+∑ j, 1/‖x i-x j‖))) : ¬Claim I := by
  intro H
  --> H : Claim I  ⊢ False
  change I ≤ GE0 16 8-GE0 17 9 at H
  have B := Bo.sum univ (Bo.w (N := 17) s b)
  --> B : Bo fun f x => ∑ i, w (x i) * f x
  refine approx (N := 16) (up := 9) B d0 fun f h p => ⟨fun i j n e x => ?_, ?_⟩
  --> f : (Fin (16 + 1) → Space) → ℝ;  h : TF f;  p : Pauli 9 f;  i j : Fin (16 + 1);  n : i ≠ j
  --> e : ↑i < 9 ↔ ↑j < 9;  x : Fin (16 + 1) → Space
  --> ⊢ (fun x => ∑ i, w (x i) * f x) (x ∘ ⇑(Equiv.swap i j)) = -(fun x => ∑ i, w (x i) * f x) x
  · simp only [p i j n e,← sum_mul]; rw [mul_neg]; congr 2; /-> ⊢ ∑ i_1, w ((x ∘ ⇑(Equiv.swap i j)) i_1) = ∑ i, w (x i) -/ exact Equiv.sum_comp (Equiv.swap i j) (fun i => w (x i))
  --> f : (Fin (16 + 1) → Space) → ℝ;  h : TF f;  p : Pauli 9 f
  --> ⊢ d * nn f f ≤ QQ (pot (16 + 1) (GE0 (16 + 1) 9)) f fun x => ∑ i, w (x i) * f x
  have fs := h.s; have fc := fs.continuous; have wc := s.continuous
  --> fs : ContDiff ℝ (↑⊤) f;  fc : Continuous f;  wc : Continuous w
  have ws (i : Fin 17) : Smo (fun x : Cf 17 => w (x i)) := by fun_prop
  have t i := h.mul (ws i)
  --> t : ∀ (i : Fin 17), TF fun x => w (x i) * f x
  have S := spot 16 (GE0 17 9)
  --> S : Sml (pot (16 + 1) (GE0 17 9))
  have A (i : Fin 17) := (hi (h.int (fun x => ∑ k, (D (ee k) w (x i)*f x+w (x i)*D (dr i k) f x)*D (dr i k) f x/2))).sub (hi ((Sml.V i nuclei).i h (t i)))
  --> A : ∀ (i : Fin 17), HI (fun x => ∑ k, (D (ee k) w (x i) * f x + w (x i) * D (dr i k) f x) * D (dr i k) f x / 2 - VV nuclei (x i) * (f x * (w (x i) * f x))) ((∫ (x : Fin (16 + 1) → Space), ∑ k, (D (ee k) w (x i) * f x + w (x i) * D (dr i k) f x) * D (dr i k) f x / 2) - ∫ (x : Fin (16 + 1) → Space), VV nuclei (x i) * (f x * (w (x i) * f x)))
  have Wi (i : Fin 17) := hi (h.int (fun x => W (x i)*f x^2))
  --> Wi : ∀ (i : Fin 17), HI (fun x => W (x i) * f x ^ 2) (∫ (x : Fin (16 + 1) → Space), W (x i) * f x ^ 2)
  have Rp (i : Fin 17) : Sml (fun x : Cf 17 => I+∑ j, 1/‖x i-x j‖) := (Sml.const I).add (Sml.sum _ (by
    --> i : Fin 17  ⊢ ∀ (i_1 : Fin 17), Sml fun x => 1 / ‖x i - x i_1‖
    rw [Fin.forall_iff_succAbove i]
    --> ⊢ (Sml fun x => 1 / ‖x i - x i‖) ∧ ∀ (i_1 : Fin 16), Sml fun x => 1 / ‖x i - x (i.succAbove i_1)‖
    exact ⟨by simpa using Sml.const 0, fun j => Sml.cou i (· j) (by fun_prop)⟩))
  have R i := hi ((Rp i).i h (t i))
  --> R : ∀ (i : Fin 17), HI (fun x => (I + ∑ j, 1 / ‖x i - x j‖) * (f x * (w (x i) * f x))) (∫ (x : Cf 17), (I + ∑ j, 1 / ‖x i - x j‖) * (f x * (w (x i) * f x)))
  have e1 i := (((Wi i).s1 i).sub (HI.sum univ fun k _ => hi (ov_cc i (cu k) h).1)).le ((A i).s1 i) fun y => by
    --> i : Fin 17;  y : Cf 16
    --> ⊢ (∫ (a : Space), W (ins i a y i) * f (ins i a y) ^ 2) - ∑ i_1, ov i (u i_1) f y ^ 2 ≤ ∫ (a : Space), ∑ k, (D (ee k) w (ins i a y i) * f (ins i a y) + w (ins i a y i) * D (dr i k) f (ins i a y)) * D (dr i k) f (ins i a y) / 2 - VV nuclei (ins i a y i) * (f (ins i a y) * (w (ins i a y i) * f (ins i a y)))
    simpa only [ins1,D_s1 fs,ov] using one _ (h.s1 i y)
  --> e1 : ∀ (i : Fin 17), (∫ (x : Fin (16 + 1) → Space), W (x i) * f x ^ 2) - ∑ i_1, ∫ (x : Cf 16), ov i (u i_1) f x ^ 2 ≤ (∫ (x : Fin (16 + 1) → Space), ∑ k, (D (ee k) w (x i) * f x + w (x i) * D (dr i k) f x) * D (dr i k) f x / 2) - ∫ (x : Fin (16 + 1) → Space), VV nuclei (x i) * (f x * (w (x i) * f x))
  have e2 i := (hi (integrable_zero Space ℝ volume)).le ((((S.q h (t i)).sub (A i)).sub (R i)).s2 i) fun a => by
    --> i : Fin 17;  a : Space  ⊢ (long)
    have pp up (e : ∀ j : Fin 16, j.val < up ↔ (i.succAbove j).val < 9) : Pauli up (fun y => f (ins i a y)) := fun j l n m y => by
      --> up : ℕ;  e : ∀ (j : Fin 16), ↑j < up ↔ ↑(i.succAbove j) < 9;  j l : Fin 16;  n : j ≠ l
      --> m : ↑j < up ↔ ↑l < up;  y : Fin 16 → Space
      --> ⊢ (fun y => f (ins i a y)) (y ∘ ⇑(Equiv.swap j l)) = -(fun y => f (ins i a y)) y
      beta_reduce
      --> ⊢ f (ins i a (y ∘ ⇑(Equiv.swap j l))) = -f (ins i a y)
      rw [← p (i.succAbove j) (i.succAbove l) (by simpa) (by rwa [← e,← e])]; congr 1
      --> ⊢ ins i a (y ∘ ⇑(Equiv.swap j l)) = ins i a y ∘ ⇑(Equiv.swap (i.succAbove j) (i.succAbove l))
      rw [funext_iff,Fin.forall_iff_succAbove i]
      --> ⊢ ins i a (y ∘ ⇑(Equiv.swap j l)) i = (ins i a y ∘ …) i ∧ ∀ (i_1 : Fin 16), ins i a (y ∘ ⇑(Equiv.swap j l)) (i.succAbove i_1) = (ins i a y ∘ ⇑(Equiv.swap (i.succAbove j) (i.succAbove l))) (i.succAbove i_1)
      simp [Equiv.swap_apply_of_ne_of_ne,Fin.succAbove_right_injective.swap_apply]
    have v (j : Fin 16) : (i.succAbove j).val = if j.val < i.val then j.val else j.val+1 := by simp [Fin.succAbove,Fin.lt_def,apply_ite Fin.val]
    have z : 0 ≤ QQ (pot 16 (GE0 17 9+I)) (fun y => f (ins i a y)) (fun y => f (ins i a y)) := by
      by_cases c : i.val < 9
      --> c : ↑i < 9
      · exact (mul_nonneg (by norm_num; linarith only [H]) (nn0 _)).trans (Qge (h.s2 i a) (pp 8 fun j => by rw [v]; split_ifs <;> omega) _)
      --> c : ¬↑i < 9
      · exact (mul_nonneg (by norm_num; linarith only [H,spin]) (nn0 _)).trans (Qge (h.s2 i a) (pp 9 fun j => by rw [v]; split_ifs <;> omega) _)
    refine (mul_nonneg (w0 a) z).trans_eq ?_
    rw [QQ,← integral_const_mul]; congr 1; ext y
    --> y : Cf 16  ⊢ (long)
    simp only [kk,D_s2 fs,D_mul (ws i) fs,D_ev s,pot_ins,Fin.sum_univ_succAbove _ i,ins1,ins2,if_true,Fin.ne_succAbove,if_false,sub_self,norm_zero,div_zero,zero_mul,zero_add,mul_left_comm _ (w a),← sum_div,← mul_sum]
    unfold pot; simp only [Fin.sum_univ_three]; ring
  --> e2 : ∀ (i : Fin 17), ∫ (x : Space), 0 x ≤ (QQ (pot (16 + 1) (GE0 17 9)) f fun x => w (x i) * f x) - ((∫ (x : Fin (16 + 1) → Space), ∑ k, (D (ee k) w (x i) * f x + w (x i) * D (dr i k) f x) * D (dr i k) f x / 2) - ∫ (x : Fin (16 + 1) → Space), VV nuclei (x i) * (f x * (w (x i) * f x))) - ∫ (x : Cf 17), (I + ∑ j, 1 / ‖x i - x j‖) * (f x * (w (x i) * f x))
  have L := (h.n h).sm (d+2*∑ k, T k)
  --> L : HI (fun x => (d + 2 * ∑ k, T k) * (f x * f x)) ((d + 2 * ∑ k, T k) * nn f f)
  have U := HI.sum univ fun i _ => (Wi i).add (R i)
  --> U : HI (fun x => ∑ i, (W (x i) * f x ^ 2 + (I + ∑ j, 1 / ‖x i - x j‖) * (f x * (w (x i) * f x)))) (∑ i, ((∫ (x : Fin (16 + 1) → Space), W (x i) * f x ^ 2) + ∫ (x : Cf 17), (I + ∑ j, 1 / ‖x i - x j‖) * (f x * (w (x i) * f x))))
  have e3 := integral_mono_ae L.1 U.1 (ae_inj.mono fun x n => by
    --> x : Cf (16 + 1);  n : ∀ (i j : Fin (16 + 1)), j ≠ i → x i ≠ x j
    --> ⊢ (fun x => (d + 2 * ∑ k, T k) * (f x * f x)) x ≤ (fun x => ∑ i, (W (x i) * f x ^ 2 + (I + ∑ j, 1 / ‖x i - x j‖) * (f x * (w (x i) * f x)))) x
    refine (mul_le_mul_of_nonneg_right (cl x n) (mul_self_nonneg (f x))).trans_eq ?_
    --> ⊢ (∑ i, (W (x i) + w (x i) * (I + ∑ j, 1 / ‖x i - x j‖))) * (f x * f x) = …
    rw [sum_mul]; /-> ⊢ ∑ i, … * (f x * f x) = … -/ exact sum_congr rfl fun i _ => by ring)
  --> e3 : ∫ (x : Cf (16 + 1)), (d + 2 * ∑ k, T k) * (f x * f x) ≤ ∫ (x : Cf (16 + 1)), ∑ i, (W (x i) * f x ^ 2 + (I + ∑ j, 1 / ‖x i - x j‖) * (f x * (w (x i) * f x)))
  rw [L.2,U.2] at e3
  --> e3 : (d + 2 * ∑ k, T k) * nn f f ≤ ∑ i, ((∫ (x : Fin (16 + 1) → Space), W (x i) * f x ^ 2) + ∫ (x : Cf 17), …)
  have e4 := (S.q h (B.t h)).eq (HI.sum univ fun i _ => S.q h (t i)) fun x => by
    --> x : Cf (16 + 1)
    --> ⊢ kk f (fun x => ∑ i, w (x i) * f x) x + pot (16 + 1) (GE0 17 9) x * (f x * ∑ i, w (x i) * f x) = ∑ i, (kk f (fun x => w (x i) * f x) x + pot (16 + 1) (GE0 17 9) x * (f x * (w (x i) * f x)))
    simp only [kk,D_sum fun i => (t i).s,mul_sum,sum_div,sum_add_distrib]; congr 1
    --> ⊢ ∑ x_1, ∑ x_2, ∑ i, D (dr x_1 x_2) f x * D (dr x_1 x_2) (fun x => w (x i) * f x) x / 2 = ∑ x_1, ∑ i, ∑ k, D (dr i k) f x * D (dr i k) (fun x => w (x x_1) * f x) x / 2
    exact (sum_congr rfl fun i _ => sum_comm).trans sum_comm
  --> e4 : (QQ (pot (16 + 1) (GE0 17 9)) f fun x => ∑ i, w (x i) * f x) = ∑ i, QQ (pot (16 + 1) (GE0 17 9)) f fun x => w (x i) * f x
  have e5 := sum_le_sum (s := univ) fun k _ => pauli (cu k) (hT k).1 (hT k).2.1 (hT k).2.2 h p
  --> e5 : ∑ i, ∑ i_1, ∫ (y : Cf 16), ov i_1 (u i) f y ^ 2 ≤ ∑ i, 2 * T i * nn f f
  rw [sum_comm,← sum_mul,← mul_sum] at e5
  --> e5 : ∑ y, ∑ x, ∫ (y_1 : Cf 16), ov y (u x) f y_1 ^ 2 ≤ (2 * ∑ i, T i) * nn f f
  have e6 := sum_le_sum (s := univ) fun i _ => add_le_add (e1 i) (e2 i)
  simp only [sum_add_distrib,sum_sub_distrib,Pi.zero_apply,integral_zero,add_zero] at e6 e3
  --> e3 : (d + 2 * ∑ k, T k) * nn f f ≤ (∑ x, ∫ (x_1 : Fin (16 + 1) → Space), W (x_1 x) * f x_1 ^ 2) + ∑ x, ∫ (x_1 : Cf 17), (I + ∑ j, 1 / ‖x_1 x - x_1 j‖) * (f x_1 * (w (x_1 x) * f x_1))
  refine le_of_le_of_eq ?_ e4.symm
  --> ⊢ d * nn f f ≤ ∑ i, QQ (pot (16 + 1) (GE0 17 9)) f fun x => w (x i) * f x
  linarith only [e3,e5,e6]
end
noncomputable section
open MeasureTheory Finset Filter Topology
lemma farb (R e : ℝ) (e0 : 0 < e) : ∃ g : Space → ℝ, TF g ∧ (∀ x, ‖x‖ < R → g x = 0) ∧ ∫ x, gr g x < e*∫ x, g x^2 := by
  obtain ⟨b,hb,z,p⟩ : ∃ b : Space → ℝ, TF b ∧ (∀ x, ‖x‖ < 1 → b x = 0) ∧ b ((3:ℝ)•ee 0) = 1 := by
    let b : ContDiffBump ((3:ℝ)•ee 0) := ⟨1,2,by norm_num,by norm_num⟩
    refine ⟨b,⟨b.contDiff,b.hasCompactSupport⟩,fun x h => b.zero_of_le_dist ?_,b.one_of_mem_closedBall (by simp [b])⟩
    --> x : Space;  h : ‖x‖ < 1  ⊢ b.rOut ≤ dist x (3 • ee 0)
    have : ‖(3:ℝ)•ee 0‖ = 3 := by simp [norm_smul,ee]
    rw [dist_eq_norm']; change 2 ≤ _; /-> ⊢ 2 ≤ ‖3 • ee 0 - x‖ -/ linarith [norm_sub_norm_le ((3:ℝ)•ee 0) x]
  have bc := hb.s.continuous
  --> bc : Continuous b
  have P : 0 < ∫ x, b x^2 := integral_pos_of_integrable_nonneg_nonzero (x := (3:ℝ)•ee 0) (by fun_prop) (hb.int _) (fun x => sq_nonneg _) (by simp [p])
  have a1 : ∀ᶠ s in 𝓝 (0:ℝ), s*R < 1 := ContinuousAt.eventually_lt (by fun_prop) (by fun_prop) (by simp)
  have a2 : ∀ᶠ s in 𝓝 (0:ℝ), s^2*(∫ x, gr b x) < e*∫ x, b x^2 := ContinuousAt.eventually_lt (by fun_prop) (by fun_prop) (by simpa using mul_pos e0 P)
  obtain ⟨s,s0,s1,s2⟩ := (a1.and a2).exists_gt
  --> s : ℝ;  s0 : 0 < s;  s1 : s * R < 1;  s2 : s ^ 2 * ∫ (x : Space), gr b x < e * ∫ (x : Space), b x ^ 2
  have t : TF fun x => b (s•x) := ⟨hb.s.comp (by fun_prop),hb.c.comp_smul s0.ne'⟩
  refine ⟨_,t,fun x h => z _ (by rw [norm_smul,Real.norm_of_nonneg s0.le]; nlinarith),?_⟩
  --> ⊢ ∫ (x : Space), gr (fun x => b (s • x)) x < e * ∫ (x : Space), b (s • x) ^ 2
  have d x : gr (fun x => b (s•x)) x = s^2*gr b (s•x) := by simp [gr,D,fderiv_comp_smul,mul_pow,mul_sum]
  simp only [d]
  --> ⊢ ∫ (x : Space), s ^ 2 * gr b (s • x) < e * ∫ (x : Space), b (s • x) ^ 2
  rw [Measure.integral_comp_smul volume (fun x => s^2*gr b x),Measure.integral_comp_smul volume (fun x => b x^2),integral_const_mul,smul_eq_mul,smul_eq_mul,mul_left_comm e]
  --> ⊢ |(s ^ Module.finrank ℝ Space)⁻¹| * (s ^ 2 * ∫ (a : Space), gr b a) < |(s ^ Module.finrank ℝ Space)⁻¹| * (e * ∫ (x : Space), b x ^ 2)
  exact mul_lt_mul_of_pos_left s2 (by positivity)
lemma addel {f : Cf 16 → ℝ} {g : Space → ℝ} {R : ℝ} (h : TF f) (k : TF g) (p : Pauli 8 f) (z : ∀ y j, R < ‖y j‖ → f y = 0) (zg : ∀ x, ‖x‖ < R+1 → g x = 0)
    (F : Cf 17 → ℝ) (e : F = fun x => g (x 0)*f (fun j => x j.succ)) : TF F ∧ 0 ≤ QQ (pot 17 (GE0 17 9)) F F := by
  have t : TF F := by
    subst e
    --> ⊢ TF fun x => g (x 0) * f fun j => x j.succ
    refine ⟨(k.s.comp (by fun_prop)).mul (h.s.comp (by fun_prop)),HasCompactSupport.intro ((IsCompact.prod k.c h.c).image (f := fun p : Space × Cf 16 => (Fin.cons p.1 p.2 : Cf 17)) (by fun_prop)) fun x hx => ?_⟩
    --> x : Cf 17;  hx : x ∉ (fun p => Fin.cons p.1 p.2) '' tsupport g ×ˢ tsupport f
    --> ⊢ (g (x 0) * f fun j => x j.succ) = 0
    by_contra n
    --> n : ¬(g (x 0) * f fun j => x j.succ) = 0  ⊢ False
    exact hx ⟨(x 0,Fin.tail x),⟨subset_tsupport _ (left_ne_zero_of_mul n),subset_tsupport _ (right_ne_zero_of_mul n)⟩,by simp⟩
  refine ⟨t,?_⟩
  --> ⊢ 0 ≤ QQ (pot 17 (GE0 17 9)) F F
  let S : Finset (Fin 17) := {i | i ≠ 0 ∧ i.val < 9}
  have ms i : i ∈ S ↔ i ≠ 0 ∧ i.val < 9 := by simp [S]
  have n : 0 ∉ S := by simp [ms]
  have sw (i j : Fin 17) (i0 : i ≠ 0) (j0 : j ≠ 0) (ij : i ≠ j) (m : i.val < 9 ↔ j.val < 9) (x) : F (x ∘ Equiv.swap i j) = -F x := by
    obtain ⟨i,rfl⟩ := Fin.exists_succ_eq.2 i0
    --> i : Fin 16;  i0 : i.succ ≠ 0;  ij : i.succ ≠ j;  m : ↑i.succ < 9 ↔ ↑j < 9
    --> ⊢ F (x ∘ ⇑(Equiv.swap i.succ j)) = -F x
    obtain ⟨j,rfl⟩ := Fin.exists_succ_eq.2 j0
    --> j : Fin 16;  j0 : j.succ ≠ 0;  ij : i.succ ≠ j.succ;  m : ↑i.succ < 9 ↔ ↑j.succ < 9
    --> ⊢ F (x ∘ ⇑(Equiv.swap i.succ j.succ)) = -F x
    simp only [e,Function.comp,Equiv.swap_apply_of_ne_of_ne i0.symm j0.symm,(Fin.succ_injective _).swap_apply]
    --> ⊢ (g (x 0) * f fun j_1 => x ((Equiv.swap i j) j_1).succ) = -(g (x 0) * f fun j => x j.succ)
    rw [← mul_neg,← p i j (by simpa using ij) (by simp only [Fin.val_succ] at m; omega)]; /-> ⊢ (g (x 0) * f fun j_1 => x ((Equiv.swap i j) j_1).succ) = g (x 0) * f ((fun j => x j.succ) ∘ ⇑(Equiv.swap i j)) -/ rfl
  have A := An.ex (f := F) (fun i a j b c => by rw [ms] at a b; exact sw i j a.1 b.1 c (by omega)) n
  --> A : An (insert 0 S) (ext1 S 0 F)
  have u := (Bo.ex S 0).t t
  --> u : TF (ext1 S 0 F)
  have q := Qpos (up := 9) u (fun i j a b x => by
    --> i j : Fin (16 + 1);  a : i ≠ j;  b : ↑i < 9 ↔ ↑j < 9;  x : Fin (16 + 1) → Space
    --> ⊢ ext1 S 0 F (x ∘ ⇑(Equiv.swap i j)) = -ext1 S 0 F x
    by_cases c : i.val < 9
    --> c : ↑i < 9
    · exact A i (by rw [mem_insert,ms]; tauto) j (by rw [mem_insert,ms]; tauto) a x
    --> c : ¬↑i < 9
    · exact ext_sw (by omega) (by omega) (by rw [ms,ms]; tauto) (sw i j (by omega) (by omega) a b) x)
  --> q : 0 ≤ QQ (pot (16 + 1) (GE0 (16 + 1) 9)) (ext1 S 0 F) (ext1 S 0 F)
  rw [QQ_ex t u n A] at q
  --> q : 0 ≤ (↑(#S) + 1) * QQ (pot (16 + 1) (GE0 (16 + 1) 9)) F (ext1 S 0 F)
  refine (nonneg_of_mul_nonneg_right q (by positivity)).trans_eq (integral_congr_ae (ae_of_all _ fun x => ?_))
  --> x : Cf (16 + 1)
  --> ⊢ (fun x => kk F (ext1 S 0 F) x + pot (16 + 1) (GE0 (16 + 1) 9) x * (F x * ext1 S 0 F x)) x = (fun x => kk F F x + pot 17 (GE0 17 9) x * (F x * F x)) x
  have cc : ContinuousAt (fun x : Cf 17 => ‖x 0‖) x := ((continuous_apply 0).norm).continuousAt
  by_cases c : R < ‖x 0‖
  --> c : R < ‖x 0‖
  · have : ext1 S 0 F =ᶠ[𝓝 x] F := by
      filter_upwards [cc.eventually (lt_mem_nhds c)] with y hy
      --> y : Cf (16 + 1);  hy : R < ‖y 0‖  ⊢ ext1 S 0 F y = F y
      rw [ext1,sum_eq_zero,sub_zero]; intro j hj
      --> j : Fin (16 + 1);  hj : j ∈ S  ⊢ pe (Equiv.swap 0 j) F y = 0
      obtain ⟨j,rfl⟩ := Fin.exists_succ_eq.2 ((ms j).1 hj).1
      --> j : Fin 16;  hj : j.succ ∈ S  ⊢ pe (Equiv.swap 0 j.succ) F y = 0
      rw [pe,e]; /-> ⊢ (fun x => g (x 0) * f fun j => x j.succ) (y ∘ ⇑(Equiv.swap 0 j.succ)) = 0 -/ exact mul_eq_zero_of_right _ (z _ j (by simpa using hy))
    simp only [kk,D,this.fderiv_eq,this.eq_of_nhds]
  --> c : ¬R < ‖x 0‖
  · have : F =ᶠ[𝓝 x] fun _ => 0 := by
      filter_upwards [cc.eventually (gt_mem_nhds (show ‖x 0‖ < R+1 by linarith))] with y hy
      --> y : Cf (16 + 1);  hy : ‖y 0‖ < R + 1  ⊢ F y = 0
      simp [e,zg _ hy]
    --> this : F =ᶠ[𝓝 x] fun x => 0
    simp [kk,D,this.fderiv_eq,this.eq_of_nhds]
lemma lower : Claim 0 := by
  refine sub_nonneg.2 (le_csInf (Set.Nonempty.image _ (exst 16 8)) ?_)
  --> ⊢ ∀ b ∈ (molecule 16 8 nuclei).energy '' {ψ | (molecule 16 8 nuclei).IsState ψ}, (molecule 17 9 nuclei).groundEnergy ≤ b
  rintro _ ⟨f,s,rfl⟩
  --> f : (Fin 16 → Space) → ℝ;  s : f ∈ {ψ | (molecule 16 8 nuclei).IsState ψ}
  --> ⊢ (molecule 17 9 nuclei).groundEnergy ≤ (molecule 16 8 nuclei).energy f
  obtain ⟨h,n,e⟩ := en_eq s (GE0 17 9)
  --> h : TF f;  n : nn f f = 1
  --> e : (molecule (15 + 1) 8 nuclei).energy f = QQ (pot (15 + 1) (GE0 17 9)) f f + GE0 17 9
  rw [e]; refine le_add_of_nonneg_left ?_
  --> ⊢ 0 ≤ QQ (pot (15 + 1) (GE0 17 9)) f f
  by_contra! H
  --> H : QQ (pot (15 + 1) (GE0 17 9)) f f < 0  ⊢ False
  obtain ⟨d,d0,hd⟩ : ∃ d > 0, QQ (pot 16 (GE0 17 9)) f f = -17*d := ⟨-QQ (pot 16 (GE0 17 9)) f f/17,by linarith,by ring⟩
  obtain ⟨R,hR⟩ := h.c.isCompact.isBounded.exists_norm_le
  --> R : ℝ;  hR : ∀ x ∈ tsupport f, ‖x‖ ≤ R
  have z y j (l : R < ‖y j‖) : f y = 0 := by
    by_contra c; /-> c : ¬f y = 0  ⊢ False -/ linarith [hR y (subset_tsupport _ c),norm_le_pi_norm y j]
  have di := one_div_pos.2 d0
  --> di : 0 < 1 / d
  obtain ⟨g,k,zg,l⟩ := farb (R+1+1/d) (2*d) (by positivity)
  --> g : Space → ℝ;  k : TF g;  zg : ∀ (x : Space), ‖x‖ < R + 1 + 1 / d → g x = 0
  --> l : ∫ (x : Space), gr g x < 2 * d * ∫ (x : Space), g x ^ 2
  obtain ⟨F,eF⟩ : ∃ F : Cf 17 → ℝ, F = fun x => g (x 0)*f (fun j => x j.succ) := ⟨_,rfl⟩
  obtain ⟨t,q⟩ := addel h k s.2.2.1 z (fun x a => zg x (by linarith)) F eF
  --> t : TF F;  q : 0 ≤ QQ (pot 17 (GE0 17 9)) F F
  have v a y : F (ins 0 a y) = g a*f y := by simp [eF,ins]
  have gc := k.s.continuous
  --> gc : Continuous g
  have pr {u : Space → ℝ} {w : Cf 16 → ℝ} {a b} (A : HI u a) (B : HI w b) : HI (fun p : Space × Cf 16 => u p.1*w p.2) (a*b) :=
    ⟨A.1.mul_prod B.1,by rw [← A.2,← B.2]; /-> u : Space → ℝ;  w : Cf 16 → ℝ;  a b : ℝ;  A : HI u a;  B : HI w b  ⊢ ∫ (x : Space × Cf 16), (fun p => u p.1 * w p.2) x = (∫ (x : Space), u x) * ∫ (x : Cf 16), w x -/ exact integral_prod_mul u w⟩
  have Q := (spot 16 (GE0 17 9)).q t t
  --> Q : HI (fun x => kk F F x + pot (16 + 1) (GE0 17 9) x * (F x * F x)) (QQ (pot (16 + 1) (GE0 17 9)) F F)
  have i := (ins_int 0 _).2 Q.1
  --> i : Integrable (fun p => kk F F (ins 0 p.1 p.2) + pot (16 + 1) (GE0 17 9) (ins 0 p.1 p.2) * (F (ins 0 p.1 p.2) * F (ins 0 p.1 p.2))) (volume.prod volume)
  have G := hi (k.int (fun x => g x^2))
  --> G : HI (fun x => g x ^ 2) (∫ (x : Space), g x ^ 2)
  have := HI.le (X := Space × Cf 16) ⟨i,(integral_prod _ i).trans (Q.s2 0).2⟩ ((pr G ((spot 15 (GE0 17 9)).q h h)).add (pr ((k.ig1.sm (1/2)).add (G.sm (16*d))) (h.n h))) (by
    --> ⊢ ∀ (x : Space × Cf 16), kk F F (ins 0 x.1 x.2) + pot (16 + 1) (GE0 17 9) (ins 0 x.1 x.2) * (F (ins 0 x.1 x.2) * F (ins 0 x.1 x.2)) ≤ g x.1 ^ 2 * (kk f f x.2 + pot (15 + 1) (GE0 17 9) x.2 * (f x.2 * f x.2)) + (1 / 2 * gr g x.1 + 16 * d * g x.1 ^ 2) * (f x.2 * f x.2)
    rintro ⟨a,y⟩
    --> a : Space;  y : Cf 16
    --> ⊢ kk F F (ins 0 (a, y).1 (a, y).2) + pot (16 + 1) (GE0 17 9) (ins 0 (a, y).1 (a, y).2) * (F (ins 0 (a, y).1 (a, y).2) * F (ins 0 (a, y).1 (a, y).2)) ≤ g (a, y).1 ^ 2 * (kk f f (a, y).2 + pot (15 + 1) (GE0 17 9) (a, y).2 * (f (a, y).2 * f (a, y).2)) + (1 / 2 * gr g (a, y).1 + 16 * d * g (a, y).1 ^ 2) * (f (a, y).2 * f (a, y).2)
    have K : kk F F (ins 0 a y) = gr g a/2*f y^2+g a^2*kk f f y := by
      rw [kk,Fin.sum_univ_succAbove _ 0]
      --> ⊢ ∑ k, D (dr 0 k) F (ins 0 a y) * D (dr 0 k) F (ins 0 a y) / 2 + ∑ i, ∑ k, D (dr (Fin.succAbove 0 i) k) F (ins 0 a y) * D (dr (Fin.succAbove 0 i) k) F (ins 0 a y) / 2 = …
      simp only [← D_s1 t.s,← D_s2 t.s,v,D_mul k.s contDiff_const,D_mul contDiff_const h.s,D_const,gr,kk,sum_div,sum_mul,mul_sum]
      --> ⊢ ∑ x, (D (ee x) g a * f y + g a * 0) * (D (ee x) g a * f y + g a * 0) / 2 + ∑ x, ∑ x_1, (0 * f y + g a * D (dr x x_1) f y) * (0 * f y + g a * D (dr x x_1) f y) / 2 = ∑ i, D (ee i) g a ^ 2 / 2 * f y ^ 2 + ∑ x, ∑ i, g a ^ 2 * (D (dr x i) f y * D (dr x i) f y / 2)
      congr 1
      --> ⊢ ∑ x, (D (ee x) g a * f y + g a * 0) * (D (ee x) g a * f y + g a * 0) / 2 = ∑ i, D (ee i) g a ^ 2 / 2 * f y ^ 2
      · exact sum_congr rfl fun _ _ => by ring
      --> ⊢ ∑ x, ∑ x_1, (0 * f y + g a * D (dr x x_1) f y) * (0 * f y + g a * D (dr x x_1) f y) / 2 = ∑ x, ∑ i, g a ^ 2 * (D (dr x i) f y * D (dr x i) f y / 2)
      · exact sum_congr rfl fun _ _ => sum_congr rfl fun _ _ => by ring
    have V : 0 ≤ VV nuclei a*(g a*f y)^2 := by simp only [VV,nuclei,List.map,List.sum_cons,List.sum_nil]; /-> ⊢ 0 ≤ (3 / ‖a - !₂[3.078, 1.452, 0]‖ + (7 / ‖a - !₂[0.45, -0.647, 0]‖ + (4 / ‖a - !₂[-2.193, 0.302, 0]‖ + (1 / ‖a - !₂[0.812, -2.544, 0]‖ + (1 / ‖a - !₂[-4.422, 1.505, 0]‖ + 0))))) * (g a * f y) ^ 2 -/ positivity
    have W : (∑ j, 1/‖a-y j‖)*(g a*f y)^2 ≤ 16*d*(g a*f y)^2 := by
      by_cases c : g a*f y = 0
      --> c : g a * f y = 0
      · simp [c]
      --> c : ¬g a * f y = 0
      refine mul_le_mul_of_nonneg_right ((sum_le_sum (g := fun _ => d) fun j _ => ?_).trans (by simp)) (sq_nonneg _)
      --> j : Fin 16;  x✝ : j ∈ univ  ⊢ 1 / ‖a - y j‖ ≤ d
      have a1 := not_lt.1 (mt (zg a) (left_ne_zero_of_mul c))
      --> a1 : R + 1 + 1 / d ≤ ‖a‖
      have a2 := not_lt.1 (mt (z y j) (right_ne_zero_of_mul c))
      --> a2 : ‖y j‖ ≤ R
      have := norm_sub_norm_le a (y j)
      --> this : ‖a‖ - ‖y j‖ ≤ ‖a - y j‖
      rw [one_div_le] <;> linarith
    simp only [K,v,pot_ins]; /-> ⊢ gr g a / 2 * f y ^ 2 + g a ^ 2 * kk f f y + (pot 16 (GE0 17 9) y - VV nuclei a + ∑ j, 1 / ‖a - y j‖) * (g a * f y * (g a * f y)) ≤ g a ^ 2 * (kk f f y + pot (15 + 1) (GE0 17 9) y * (f y * f y)) + (1 / 2 * gr g a + 16 * d * g a ^ 2) * (f y * f y) -/ linarith)
  --> this : QQ (pot (16 + 1) (GE0 17 9)) F F ≤ (∫ (x : Space), g x ^ 2) * QQ (pot (15 + 1) (GE0 17 9)) f f + ((1 / 2 * ∫ (x : Space), gr g x) + 16 * d * ∫ (x : Space), g x ^ 2) * nn f f
  rw [n,hd] at this
  --> this : QQ (pot (16 + 1) (GE0 17 9)) F F ≤ (∫ (x : Space), g x ^ 2) * (-17 * d) + … * 1
  linarith
end
noncomputable section
open MeasureTheory Finset Filter Topology
def ga (a : ℝ) (x : Space) := Real.exp (-a*‖x‖^2)
@[fun_prop] lemma ga_s (a) : Smo (ga a) := (contDiff_const.mul (contDiff_norm_sq ℝ)).exp
@[fun_prop] lemma ga_c (a) : Continuous (ga a) := (ga_s a).continuous
lemma ga_p (a x) : 0 < ga a x := Real.exp_pos _
def gv (a : ℝ) := Real.pi/a*√(Real.pi/a)
lemma ga_i {a} (h : 0 < a) : HI (ga a) (gv a) := by
  have : ∫ x, ga a x = gv a := by
    unfold ga gv; rw [GaussianFourier.integral_rexp_neg_mul_sq_norm h,Real.sqrt_eq_rpow,← Real.rpow_one_add' (by positivity) (by norm_num)]; /-> ⊢ (Real.pi / a) ^ (↑(Module.finrank ℝ Space) / 2) = (Real.pi / a) ^ (1 + 1 / 2) -/ norm_num
  exact ⟨Integrable.of_integral_ne_zero (by rw [this,gv]; positivity),this⟩
lemma gr_n (f x) : gr f x = ‖fderiv ℝ f x‖^2 := by
  rw [(EuclideanSpace.basisFun (Fin 3) ℝ).norm_dual]; /-> ⊢ gr f x = ∑ i, (fderiv ℝ f x) ((EuclideanSpace.basisFun (Fin 3) ℝ) i) ^ 2 -/ simp [gr,D,ee]
lemma D_le (f x) {e : Space} (h : ‖e‖ = 1) : D e f x^2 ≤ gr f x := by
  rw [gr_n,sq_le_sq]; /-> ⊢ |D e f x| ≤ |‖fderiv ℝ f x‖| -/ simpa [h,D] using (fderiv ℝ f x).le_opNorm e
lemma oddH {f} (h : TF f) {e : Space} (e1 : ‖e‖ = 1) {L a : ℝ} (a0 : 0 < a) (b : ∀ x, f x^2 ≤ L^2*inner ℝ e x^2) : 2*a*∫ x, ga a x*f x^2 ≤ ∫ x, ga a x*gr f x := by
  let t (x : Space) := inner ℝ e x
  have ts : Smo t := (innerSL ℝ e).contDiff
  have tc := ts.continuous
  --> tc : Continuous t
  have dt x : D e t x = 1 := (congrArg (· e) ((innerSL ℝ e).fderiv (x := x))).trans (by simp [e1])
  have dg x : D e (ga a) x = -2*a*t x*ga a x := by
    unfold D ga; rw [(((hasStrictFDerivAt_norm_sq x).hasFDerivAt.const_mul (-a)).exp).fderiv]; simp [t,real_inner_comm]; /-> ⊢ Real.exp (-(a * ‖x‖ ^ 2)) * (a * (2 * inner ℝ e x)) = 2 * a * inner ℝ e x * Real.exp (-(a * ‖x‖ ^ 2)) -/ ring
  let F (s : ℝ) x := L^2*(2*a*s+s*t x^2/(t x^2+s)^2)*ga a x
  have B s (p : s ∈ Set.Ioo (0:ℝ) 1) x : ‖F s x‖ ≤ L^2*(2*a*1+1)*ga a x := by
    have := ga_p a x; obtain ⟨p,q⟩ := p
    --> this : 0 < ga a x;  p : 0 < s;  q : s < 1
    simp only [F]; rw [Real.norm_of_nonneg (by positivity)]; gcongr
    --> ⊢ s * t x ^ 2 / (t x ^ 2 + s) ^ 2 ≤ 1
    rw [div_le_one (by positivity)]; /-> ⊢ s * t x ^ 2 ≤ (t x ^ 2 + s) ^ 2 -/ nlinarith [sq_nonneg (t x)]
  have M s : AEStronglyMeasurable (F s) := Measurable.aestronglyMeasurable (by fun_prop)
  have I := ((ga_i a0).sm (L^2*(2*a*1+1))).1
  --> I : Integrable (fun x => L ^ 2 * (2 * a * 1 + 1) * ga a x) volume
  have ev : ∀ᶠ s in 𝓝[>] (0:ℝ), s ∈ Set.Ioo 0 1 := Ioo_mem_nhdsGT one_pos
  have T := tendsto_integral_filter_of_dominated_convergence (f := fun _ => (0:ℝ)) _ (Eventually.of_forall M) (ev.mono fun s p => ae_of_all _ (B s p)) I (ae_of_all _ fun x => by
    --> x : Space  ⊢ Tendsto (fun n => F n x) (𝓝[>] 0) (𝓝 0)
    have : ContinuousAt (fun s => F s x) 0 := by
      by_cases c : t x = 0
      --> c : t x = 0
      · simp [F,c]; /-> ⊢ ContinuousAt (fun s => L ^ 2 * (2 * a * s) * ga a x) 0 -/ fun_prop
      --> c : ¬t x = 0
      · simp only [F]; /-> ⊢ ContinuousAt (fun s => L ^ 2 * (2 * a * s + s * t x ^ 2 / (t x ^ 2 + s) ^ 2) * ga a x) 0 -/ fun_prop (disch := simpa using c)
    simpa [F] using this.tendsto.mono_left (nhdsWithin_le_nhds (s := Set.Ioi 0)))
  --> T : Tendsto (fun n => ∫ (a : Space), F n a ∂volume) (𝓝[>] 0) (𝓝 (∫ (a : Space), 0 ∂volume))
  rw [integral_zero] at T
  --> T : Tendsto (fun n => ∫ (a : Space), F n a ∂volume) (𝓝[>] 0) (𝓝 0)
  refine sub_nonpos.1 (ge_of_tendsto T (ev.mono fun s p => ?_))
  --> s : ℝ;  p : s ∈ Set.Ioo 0 1
  --> ⊢ (2 * a * ∫ (x : Space), ga a x * f x ^ 2) - ∫ (x : Space), ga a x * gr f x ≤ ∫ (a : Space), F s a ∂volume
  have s0 := p.1
  --> s0 : 0 < s
  let y x := t x/(t x^2+s)
  have ys : Smo y := ts.div (by fun_prop) fun x => by positivity
  have dy x : D e y x = s/(t x^2+s)^2-y x^2 := by
    rw [D_comp (u := fun t => t/(t^2+s)) ts ((hasDerivAt_id' _).div ((hasDerivAt_pow 2 _).add_const s) (by positivity)),dt]; simp [y]; field_simp; /-> ⊢ t x ^ 2 + s - t x ^ 2 * 2 = s - t x ^ 2 -/ ring
  have := ((((h.i2 (ga_c a)).sm (2*a)).sub (h.ig (ga_c a))).add (h.dv ((ga_s a).mul ys) e)).le (hi (I.mono' (M s) (ae_of_all _ (B s p)))) fun x => by
    --> x : Space
    --> ⊢ 2 * a * (ga a x * f x ^ 2) - ga a x * gr f x + (D e (fun x => ga a x * y x) x * f x ^ 2 + 2 * (ga a x * y x) * f x * D e f x) ≤ F s x
    rw [D_mul (ga_s a) ys,dg,dy]
    --> ⊢ … + ((-2 * a * t x * ga a x * y x + ga a x * (s / (t x ^ 2 + s) ^ 2 - y x ^ 2)) * f x ^ 2 + 2 * (ga a x * y x) * f x * D e f x) ≤ F s x
    have bx : f x^2 ≤ L^2*t x^2 := b x
    have k1 : (1-t x*y x)*f x^2 ≤ L^2*s := by
      rw [show 1-t x*y x = s/(t x^2+s) by simp only [y]; field_simp; ring,div_mul_eq_mul_div,div_le_iff₀ (by positivity)]; /-> ⊢ s * f x ^ 2 ≤ L ^ 2 * s * (t x ^ 2 + s) -/ nlinarith [sq_nonneg (L*s)]
    have g := ga_p a x
    --> g : 0 < ga a x
    have k2 := D_le f x e1
    --> k2 : D e f x ^ 2 ≤ gr f x
    have k3 := sq_nonneg (D e f x-y x*f x)
    --> k3 : 0 ≤ (D e f x - y x * f x) ^ 2
    simp only [F]
    --> ⊢ … ≤ L ^ 2 * (2 * a * s + s * t x ^ 2 / (t x ^ 2 + s) ^ 2) * ga a x
    linear_combination ga a x*(2*a*k1+s/(t x^2+s)^2*bx+k2+k3)
  --> this : ((2 * a * ∫ (x : Space), ga a x * f x ^ 2) - ∫ (x : Space), ga a x * gr f x) + 0 ≤ ∫ (x : Space), F s x
  simpa using this
lemma polar {F : Space → ℝ} (I : Integrable F) (h : ∀ e : Space, ‖e‖ = 1 → 0 ≤ ∫ r in Set.Ioi (0:ℝ), r^2*F (r•e)) : 0 ≤ ∫ x, F x := …  -- left out, as it's proved elsewhere
def Ray (m n : ℝ → ℝ) (r0 : ℝ) := ∀ p q : ℝ → ℝ, (∀ r, HasDerivAt p (q r) r) → Continuous q → p r0 = 0 → ∀ᶠ R in atTop, 0 ≤ ∫ r in (0:ℝ)..R, r^2*(m r*q r^2/2-n r*p r^2)
def Lp1 (L : ℝ) (f : Space → ℝ) := ∀ x y, |f x-f y| ≤ L*‖x-y‖
lemma smallp {n : Space → ℝ} (c : Continuous n) (p : ∀ x, 0 < n x) (r : ℝ) {L d : ℝ} (L0 : 0 < L) (d0 : 0 < d) : ∃ e > 0, ∀ f, TF f → Lp1 L f → ∀ x, ‖x‖ ≤ r → 2*d ≤ |f x| → e ≤ ∫ x, n x*f x^2 := by
  obtain ⟨a,a0,ha⟩ := (isCompact_closedBall (0:Space) (r+d/L)).exists_forall_le' c.continuousOn (fun x _ => p x)
  --> a : ℝ;  a0 : 0 < a;  ha : ∀ b ∈ Metric.closedBall 0 (r + d / L), a ≤ n b
  have v : 0 < volume.real (Metric.ball (0:Space) (d/L)) := ENNReal.toReal_pos (Metric.measure_ball_pos _ _ (by positivity)).ne' measure_ball_lt_top.ne
  refine ⟨a*d^2*volume.real (Metric.ball (0:Space) (d/L)),by positivity,fun f t l x hx b => ?_⟩
  --> f : Space → ℝ;  t : TF f;  l : Lp1 L f;  x : Space;  hx : ‖x‖ ≤ r;  b : 2 * d ≤ |f x|
  --> ⊢ a * d ^ 2 * volume.real (Metric.ball 0 (d / L)) ≤ ∫ (x : Space), n x * f x ^ 2
  rw [← Measure.addHaar_real_ball_center volume x]
  --> ⊢ a * d ^ 2 * volume.real (Metric.ball x (d / L)) ≤ ∫ (x : Space), n x * f x ^ 2
  refine (setIntegral_ge_of_const_le_real measurableSet_ball measure_ball_lt_top.ne (fun y hy => ?_) (t.i2 c).1.integrableOn).trans (setIntegral_le_integral (t.i2 c).1 (ae_of_all _ fun x => mul_nonneg (p x).le (sq_nonneg _)))
  --> y : Space;  hy : y ∈ Metric.ball x (d / L)  ⊢ a * d ^ 2 ≤ n y * f y ^ 2
  rw [mem_ball_iff_norm] at hy
  --> hy : ‖y - x‖ < d / L
  refine mul_le_mul (ha y (by rw [mem_closedBall_zero_iff]; linarith [norm_sub_norm_le y x])) ?_ (sq_nonneg _) (p y).le
  --> ⊢ d ^ 2 ≤ f y ^ 2
  rw [sq_le_sq,abs_of_pos d0]; rw [lt_div_iff₀ L0] at hy
  --> hy : ‖y - x‖ * L < d  ⊢ d ≤ |f y|
  linarith [l y x,abs_sub_abs_le_abs_sub (f x) (f y),abs_sub_comm (f x) (f y)]
def qf (m n : ℝ → ℝ) (f : Space → ℝ) := (∫ x, m ‖x‖*gr f x)/2-∫ x, n ‖x‖*f x^2
lemma HI.rot {f : Space → ℝ} {a} (h : HI f a) (R : Space ≃ₗᵢ[ℝ] Space) : HI (fun x => f (R x)) a :=
  ⟨R.measurePreserving.integrable_comp_of_integrable h.1,(R.measurePreserving.integral_comp R.toHomeomorph.measurableEmbedding f).trans h.2⟩
lemma HI.tr {f : Space → ℝ} {a} (h : HI f a) (c) : HI (fun x => f (x-c)) a := ⟨h.1.comp_sub_right c,(integral_sub_right_eq_self f c).trans h.2⟩
lemma TF.i1 {f m : Space → ℝ} (h : TF f) (c : Continuous m) : HI (fun x => m x*f x) (∫ x, m x*f x) := by
  have := h.s.continuous; exact hi (h.int _)
lemma poin {m n : ℝ → ℝ} {r0 N} (mc : Continuous m) (nc : Continuous n) (mp : ∀ r, 0 < m r) (np : ∀ r, 0 < n r) (ray : Ray m n r0) (hN : HI (fun x : Space => n ‖x‖) N) (N0 : 0 < N)
    (od : ∀ f (e : Space) (L : ℝ), TF f → ‖e‖ = 1 → (∀ x, f x^2 ≤ L^2*inner ℝ e x^2) → 0 ≤ qf m n f) {f} (h : TF f) : 0 ≤ qf m n f+(∫ x, n ‖x‖*f x)^2/N := by
  have mC : Continuous fun x : Space => m ‖x‖ := by fun_prop
  have nC : Continuous fun x : Space => n ‖x‖ := by fun_prop
  obtain ⟨L,L0,hL⟩ : ∃ L > 0, Lp1 L f := by
    obtain ⟨L,l⟩ := h.s.lipschitzWith_of_hasCompactSupport h.c (by simp)
    --> L : NNReal;  l : LipschitzWith L f
    exact ⟨L+1,by positivity,fun x y => (l.norm_sub_le x y).trans (by gcongr; /-> x y : Space  ⊢ ↑L ≤ ↑L + 1 -/ simp)⟩
  let X (g : Space → ℝ) := ∫ x, n ‖x‖*g x^2
  have X0 g : 0 ≤ X g := integral_nonneg fun x => mul_nonneg (np _).le (sq_nonneg _)
  generalize ht : ∫ x, n ‖x‖*f x = t
  --> t : ℝ;  ht : ∫ (x : Space), n ‖x‖ * f x = t  ⊢ 0 ≤ qf m n f + t ^ 2 / N
  suffices ∀ d ∈ Set.Ioo (0:ℝ) 1, -d*(X f+N) ≤ qf m n f+t^2/N from
    le_of_tendsto (x := 𝓝[>] (0:ℝ)) ((Continuous.tendsto' (f := fun d : ℝ => -d*(X f+N)) (by fun_prop) 0 0 (by simp)).mono_left nhdsWithin_le_nhds) (mem_of_superset (Ioo_mem_nhdsGT one_pos) this)
  rintro d ⟨d0,d1⟩
  --> d : ℝ;  d0 : 0 < d;  d1 : d < 1
  let S := {g | TF g ∧ Lp1 L g ∧ qf m n g ≤ qf m n f ∧ X g ≤ X f ∧ ∫ x, n ‖x‖*g x = t}
  obtain ⟨ε,e0,he⟩ := smallp nC (fun _ => np _) |r0| L0 (d := d/4) (by positivity)
  --> ε : ℝ;  e0 : ε > 0
  --> he : ∀ (f : Space → ℝ), TF f → Lp1 L f → ∀ (x : Space), ‖x‖ ≤ |r0| → 2 * (d / 4) ≤ |f x| → ε ≤ ∫ (x : Space), n ‖x‖ * f x ^ 2
  obtain ⟨_,⟨g,⟨k,l,q,xg,tg⟩,rfl⟩,lt⟩ := Real.lt_sInf_add_pos (s := X '' S) ⟨_,f,⟨h,hL,le_rfl,le_rfl,ht⟩,rfl⟩ e0
  --> g : Space → ℝ;  k : TF g;  l : Lp1 L g;  q : qf m n g ≤ qf m n f;  xg : X g ≤ X f
  --> tg : ∫ (x : Space), n ‖x‖ * g x = t;  lt : X g < sInf (X '' S) + ε
  have gs := k.s
  --> gs : ContDiff ℝ (↑⊤) g
  have gc := gs.continuous
  --> gc : Continuous g
  have osc (a b : Space) (ha : ‖a‖ = |r0|) (hb : ‖b‖ = |r0|) : |g a-g b| ≤ d := by
    by_contra! H
    --> H : d < |g a - g b|  ⊢ False
    have ab : a-b ≠ 0 := by rw [sub_ne_zero]; rintro rfl; simp at H; /-> hb : ‖a‖ = |r0|;  H : d < 0  ⊢ False -/ linarith
    obtain ⟨R,e,Ra,e1,Re⟩ : ∃ (R : Space ≃ₗᵢ[ℝ] Space) (e : Space), R a = b ∧ ‖e‖ = 1 ∧ ∀ x, x-R x = (2*inner ℝ e x)•e := by
      refine ⟨_,‖a-b‖⁻¹•(a-b),Submodule.reflection_sub (ha.trans hb.symm),norm_smul_inv_norm ab,fun x => ?_⟩
      --> x : Space
      --> ⊢ x - (ℝ ∙ (a - b))ᗮ.reflection x = (2 * inner ℝ (‖a - b‖⁻¹ • (a - b)) x) • ‖a - b‖⁻¹ • (a - b)
      rw [Submodule.reflection_orthogonal_apply,Submodule.reflection_singleton_apply,real_inner_smul_left]; simp only [RCLike.ofReal_real_eq_id,id]; /-> ⊢ x - -(2 • (inner ℝ (a - b) x / ‖a - b‖ ^ 2) • (a - b) - x) = (2 * (‖a - b‖⁻¹ * inner ℝ (a - b) x)) • ‖a - b‖⁻¹ • (a - b) -/ module
    have kr : TF fun x => g (R x) := ⟨gs.comp R.contDiff,k.c.comp_homeomorph R.toHomeomorph⟩
    have rs := kr.s
    --> rs : ContDiff ℝ ↑⊤ fun x => g (R x)
    have gR x : gr g (R x) = gr (fun x => g (R x)) x := by
      rw [gr_n,gr_n]; congr 1
      --> ⊢ ‖fderiv ℝ g (R x)‖ = ‖fderiv ℝ (fun x => g (R x)) x‖
      exact ((congrArg norm (R.toContinuousLinearEquiv.comp_right_fderiv (f := g) (x := x))).trans (ContinuousLinearMap.opNorm_comp_linearIsometryEquiv _ R)).symm
    let u x := 1/2*(g x+g (R x))
    let v x := 1/2*(g x-g (R x))
    have tu : TF u := (k.add kr).sm _
    have tv : TF v := (k.sub kr).sm _
    have ll : Lp1 L u ∧ Lp1 L v := by
      constructor <;> intro x y <;> have A := l x y <;> have B := l (R x) (R y) <;> rw [← map_sub,R.norm_map] at B <;> simp only [abs_le,u,v] at A B ⊢ <;> constructor <;> linarith
    have x1 : X u+X v = 1/2*(X g+X g) := ((tu.i2 nC).add (tv.i2 nC)).eq (((k.i2 nC).add ((k.i2 nC).rot R)).sm _) fun x => by simp only [u,v,R.norm_map]; /-> x : Space  ⊢ n ‖x‖ * (1 / 2 * (g x + g (R x))) ^ 2 + n ‖x‖ * (1 / 2 * (g x - g (R x))) ^ 2 = 1 / 2 * (n ‖x‖ * g x ^ 2 + n ‖x‖ * g (R x) ^ 2) -/ ring
    have x2 := ((tu.ig mC).add (tv.ig mC)).eq (((k.ig mC).add ((k.ig mC).rot R)).sm (1/2)) fun x => by
      --> x : Space  ⊢ m ‖x‖ * gr u x + m ‖x‖ * gr v x = 1 / 2 * (m ‖x‖ * gr g x + m ‖R x‖ * gr g (R x))
      rw [gR]; simp only [u,v,R.norm_map,gr,D_mul contDiff_const (gs.add rs),D_mul contDiff_const (gs.sub rs),D_add gs rs,D_sub gs rs,D_const,Fin.sum_univ_three]; ring
    --> x2 : (∫ (x : Space), m ‖x‖ * gr u x) + ∫ (x : Space), m ‖x‖ * gr v x = 1 / 2 * ((∫ (x : Space), m ‖x‖ * gr g x) + ∫ (x : Space), m ‖x‖ * gr g x)
    have x3 := (tu.i1 nC).eq (((k.i1 nC).add ((k.i1 nC).rot R)).sm (1/2)) fun x => by simp only [u,R.norm_map]; /-> x : Space  ⊢ n ‖x‖ * (1 / 2 * (g x + g (R x))) = 1 / 2 * (n ‖x‖ * g x + n ‖x‖ * g (R x)) -/ ring
    --> x3 : ∫ (x : Space), n ‖x‖ * u x = 1 / 2 * ((∫ (x : Space), n ‖x‖ * g x) + ∫ (x : Space), n ‖x‖ * g x)
    have o := od v e L tv e1 fun x => by
      --> x : Space  ⊢ v x ^ 2 ≤ L ^ 2 * inner ℝ e x ^ 2
      have := l x (R x); rw [Re,norm_smul,e1] at this
      --> this : |g x - g (R x)| ≤ L * (‖2 * inner ℝ e x‖ * 1)
      rw [← mul_pow,sq_le_sq]; simp [v,abs_of_pos L0] at this ⊢; /-> this : |g x - g (R x)| ≤ L * (2 * |inner ℝ e x|)  ⊢ 2⁻¹ * |g x - g (R x)| ≤ L * |inner ℝ e x| -/ linarith
    --> o : 0 ≤ qf m n v
    have : sInf (X '' S) ≤ X u := csInf_le ⟨0,by rintro _ ⟨g,_,rfl⟩; exact X0 g⟩ ⟨u,⟨tu,ll.1,by simp only [qf,X] at o q x1 ⊢; linarith,by linarith [X0 v],by linarith⟩,rfl⟩
    have : ε ≤ X v := he v tv ll.2 a ha.le (by simp [v,Ra]; /-> ⊢ 2 * (d / 4) ≤ 2⁻¹ * |g a - g b| -/ linarith)
    linarith
  let c := g (r0•ee 0)
  have J := ((k.i2 nC).sub ((k.i1 nC).sm (2*c))).add (hN.sm (c^2))
  --> J : HI (fun x => n ‖x‖ * g x ^ 2 - 2 * c * (n ‖x‖ * g x) + c ^ 2 * n ‖x‖) (((∫ (x : Space), n ‖x‖ * g x ^ 2) - 2 * c * ∫ (x : Space), n ‖x‖ * g x) + c ^ 2 * N)
  have K := (((k.ig mC).sm (1/2)).sub (J.sm (1-d))).add (hN.sm d)
  --> K : HI (fun x => 1 / 2 * (m ‖x‖ * gr g x) - (1 - d) * (n ‖x‖ * g x ^ 2 - 2 * c * (n ‖x‖ * g x) + c ^ 2 * n ‖x‖) + d * n ‖x‖) ((1 / 2 * ∫ (x : Space), m ‖x‖ * gr g x) - (1 - d) * (((∫ (x : Space), n ‖x‖ * g x ^ 2) - 2 * c * ∫ (x : Space), n ‖x‖ * g x) + c ^ 2 * N) + d * N)
  have P := polar K.1 fun e e1 => by
    --> e : Space;  e1 : ‖e‖ = 1
    --> ⊢ 0 ≤ ∫ (r : ℝ) in Set.Ioi 0, r ^ 2 * (1 / 2 * (m ‖r • e‖ * gr g (r • e)) - (1 - d) * (n ‖r • e‖ * g (r • e) ^ 2 - 2 * c * (n ‖r • e‖ * g (r • e)) + c ^ 2 * n ‖r • e‖) + d * n ‖r • e‖)
    have o := osc (r0•e) (r0•ee 0) (by simp [norm_smul,e1]) (by simp [norm_smul,ee])
    --> o : |g (r0 • e) - g (r0 • ee 0)| ≤ d
    have o2 : (g (r0•e)-c)^2 ≤ d^2 := sq_le_sq.2 (o.trans (le_abs_self _))
    have dc : Continuous (D e g) := D_cont gs
    have grc := gr_c gs
    --> grc : Continuous (gr g)
    have := ray (fun r => g (r•e)-g (r0•e)) (fun r => D e g (r•e)) (fun r => by simpa using D_line gs 0 e r) (by fun_prop) (by simp)
    --> this : ∀ᶠ (R : ℝ) in atTop, 0 ≤ ∫ (r : ℝ) in 0..R, r ^ 2 * (m r * D e g (r • e) ^ 2 / 2 - n r * (g (r • e) - g (r0 • e)) ^ 2)
    by_contra! H
    --> H : ∫ (r : ℝ) in Set.Ioi 0, r ^ 2 * (1 / 2 * (m ‖r • e‖ * gr g (r • e)) - (1 - d) * (n ‖r • e‖ * g (r • e) ^ 2 - 2 * c * (n ‖r • e‖ * g (r • e)) + c ^ 2 * n ‖r • e‖) + d * n ‖r • e‖) < 0
    --> ⊢ False
    refine H.not_ge (ge_of_tendsto (intervalIntegral_tendsto_integral_Ioi 0 (Integrable.of_integral_ne_zero H.ne) tendsto_id) ?_)
    --> ⊢ ∀ᶠ (c_1 : ℝ) in atTop, 0 ≤ ∫ (x : ℝ) in 0..id c_1, x ^ 2 * (1 / 2 * (m ‖x • e‖ * gr g (x • e)) - (1 - d) * (n ‖x • e‖ * g (x • e) ^ 2 - 2 * c * (n ‖x • e‖ * g (x • e)) + c ^ 2 * n ‖x • e‖) + d * n ‖x • e‖)
    filter_upwards [this,eventually_ge_atTop 0] with R a b
    --> R : ℝ
    --> a : 0 ≤ ∫ (r : ℝ) in 0..R, r ^ 2 * (m r * D e g (r • e) ^ 2 / 2 - n r * (g (r • e) - g (r0 • e)) ^ 2)
    --> b : 0 ≤ R  ⊢ 0 ≤ ∫ (x : ℝ) in 0..id R, …
    refine a.trans (intervalIntegral.integral_mono_on b (Continuous.intervalIntegrable (by fun_prop) _ _) (Continuous.intervalIntegrable (by fun_prop) _ _) fun r hr => mul_le_mul_of_nonneg_left ?_ (sq_nonneg _))
    --> r : ℝ;  hr : r ∈ Set.Icc 0 R
    --> ⊢ m r * D e g (r • e) ^ 2 / 2 - n r * (g (r • e) - g (r0 • e)) ^ 2 ≤ 1 / 2 * (m ‖r • e‖ * gr g (r • e)) - (1 - d) * (n ‖r • e‖ * g (r • e) ^ 2 - 2 * c * (n ‖r • e‖ * g (r • e)) + c ^ 2 * n ‖r • e‖) + d * n ‖r • e‖
    rw [norm_smul,e1,mul_one,Real.norm_of_nonneg hr.1]
    --> ⊢ … ≤ 1 / 2 * (m r * gr g (r • e)) - (1 - d) * (n r * g (r • e) ^ 2 - 2 * c * (n r * g (r • e)) + c ^ 2 * n r) + d * n r
    have z : (1-d)*(g (r•e)-c)^2-d ≤ (g (r•e)-g (r0•e))^2 := le_of_mul_le_mul_left (by
      --> ⊢ d * ((1 - d) * (g (r • e) - c) ^ 2 - d) ≤ d * (g (r • e) - g (r0 • e)) ^ 2
      linarith only [o2,sq_nonneg (d*(g (r•e)-c)-(g (r0•e)-c)),mul_nonneg d0.le (sq_nonneg (g (r0•e)-c))]) d0
    have := mp r; have := np r
    --> this✝ : 0 < m r;  this : 0 < n r
    linear_combination n r*z+m r/2*D_le g (r•e) e1
  --> P : 0 ≤ ∫ (x : Space), 1 / 2 * (m ‖x‖ * gr g x) - (1 - d) * (n ‖x‖ * g x ^ 2 - 2 * c * (n ‖x‖ * g x) + c ^ 2 * n ‖x‖) + d * n ‖x‖
  rw [K.2,tg] at P
  --> P : 0 ≤ (1 / 2 * ∫ (x : Space), m ‖x‖ * gr g x) - (1 - d) * ((∫ (x : Space), n ‖x‖ * g x ^ 2) - 2 * c * t + c ^ 2 * N) + d * N
  have z : 2*c*t-c^2*N ≤ t^2/N := by rw [le_div_iff₀ N0]; /-> ⊢ (2 * c * t - c ^ 2 * N) * N ≤ t ^ 2 -/ linarith [sq_nonneg (t-c*N)]
  have : 0 ≤ d*(t^2/N) := by positivity
  have a := mul_le_mul_of_nonneg_left xg d0.le
  --> a : d * X g ≤ d * X f
  simp only [X,qf] at a q ⊢
  --> q : (∫ (x : Space), m ‖x‖ * gr g x) / 2 - ∫ (x : Space), n ‖x‖ * g x ^ 2 ≤ (∫ (x : Space), m ‖x‖ * gr f x) / 2 - ∫ (x : Space), n ‖x‖ * f x ^ 2
  --> a : d * ∫ (x : Space), n ‖x‖ * g x ^ 2 ≤ d * ∫ (x : Space), n ‖x‖ * f x ^ 2
  --> ⊢ -d * ((∫ (x : Space), n ‖x‖ * f x ^ 2) + N) ≤ ((∫ (x : Space), m ‖x‖ * gr f x) / 2 - ∫ (x : Space), n ‖x‖ * f x ^ 2) + t ^ 2 / N
  linarith [mul_le_mul_of_nonneg_left z (sub_pos.2 d1).le]
lemma ricc {m n p q y z : ℝ → ℝ} (mc : Continuous m) (nc : Continuous n) (mp : ∀ r, 0 < m r) (hp : ∀ r, HasDerivAt p (q r) r) (qc : Continuous q) (hy : ∀ r, HasDerivAt y (z r) r) {a b : ℝ} (ab : a ≤ b)
    (h : ∀ r ∈ Set.Icc a b, ∃ u, y r = r*u ∧ r^2*n r+2*u^2/m r ≤ z r) :
    (∫ r in (0:ℝ)..a, r^2*(m r*q r^2/2-n r*p r^2))+y a*p a^2 ≤ (∫ r in (0:ℝ)..b, r^2*(m r*q r^2/2-n r*p r^2))+y b*p b^2 := by
  have pc : Continuous p := continuous_iff_continuousAt.2 fun r => (hp r).continuousAt
  have c : Continuous fun r => r^2*(m r*q r^2/2-n r*p r^2) := by fun_prop
  have d r := (c.integral_hasStrictDerivAt 0 r).hasDerivAt.fun_add ((hy r).fun_mul ((hp r).fun_pow 2))
  --> d : ∀ (r : ℝ), HasDerivAt (fun i => (∫ (x : ℝ) in 0..i, x ^ 2 * (m x * q x ^ 2 / 2 - n x * p x ^ 2)) + y i * p i ^ 2) (r ^ 2 * (m r * q r ^ 2 / 2 - n r * p r ^ 2) + (z r * p r ^ 2 + y r * (↑2 * p r ^ (2 - 1) * q r))) r
  refine monotoneOn_of_hasDerivWithinAt_nonneg (convex_Icc a b) (fun r _ => (d r).continuousAt.continuousWithinAt) (fun r _ => (d r).hasDerivWithinAt) (fun r hr => ?_) ⟨le_rfl,ab⟩ ⟨ab,le_rfl⟩ ab
  --> r : ℝ;  hr : r ∈ interior (Set.Icc a b)
  --> ⊢ 0 ≤ r ^ 2 * (m r * q r ^ 2 / 2 - n r * p r ^ 2) + (z r * p r ^ 2 + y r * (↑2 * p r ^ (2 - 1) * q r))
  obtain ⟨u,e,l⟩ := h r (interior_subset hr)
  --> u : ℝ;  e : y r = r * u;  l : r ^ 2 * n r + 2 * u ^ 2 / m r ≤ z r
  have := mp r
  --> this : 0 < m r
  have : 0 ≤ r^2*m r*q r^2/2+2*u^2/m r*p r^2+2*r*u*p r*q r := (show 0 ≤ (r*m r*q r+2*u*p r)^2/(2*m r) by positivity).trans_eq (by field_simp; /-> ⊢ (r * m r * q r + 2 * u * p r) ^ 2 = r ^ 2 * m r ^ 2 * q r ^ 2 + 2 ^ 2 * u ^ 2 * p r ^ 2 + r * m r * q r * 2 ^ 2 * u * p r -/ ring)
  norm_num [e]; /-> ⊢ 0 ≤ r ^ 2 * (m r * q r ^ 2 / 2 - n r * p r ^ 2) + (z r * p r ^ 2 + r * u * (2 * p r * q r)) -/ linear_combination this+p r^2*l
def rs (c a : ℕ → ℝ) (r : ℝ) := ∑ j ∈ range 8, c j*Real.exp (-a j*r^2)
@[fun_prop] lemma rs_c (c a) : Continuous (rs c a) := by unfold rs; /-> ⊢ Continuous fun r => ∑ j ∈ range 8, c j * Real.exp (-a j * r ^ 2) -/ fun_prop
lemma rs_p {c a} (h : ∀ j < 8, 0 < c j) (r) : 0 < rs c a r := sum_pos (fun j k => mul_pos (h j (mem_range.1 k)) (Real.exp_pos _)) (by simp)
lemma rs_m {c a : ℕ → ℝ} (h : ∀ j < 8, 0 < c j) (k : ∀ j < 8, 0 ≤ a j) {r s} (r0 : 0 ≤ r) (l : r ≤ s) : rs c a s ≤ rs c a r := sum_le_sum fun j m => by
  --> ⊢ c j * Real.exp (-a j * s ^ 2) ≤ c j * Real.exp (-a j * r ^ 2)
  have := h j (mem_range.1 m); have := k j (mem_range.1 m); simp only [neg_mul]; /-> this✝ : 0 < c j;  this : 0 ≤ a j  ⊢ c j * Real.exp (-(a j * s ^ 2)) ≤ c j * Real.exp (-(a j * r ^ 2)) -/ gcongr
lemma mkray {c d a r v s : ℕ → ℝ} {K i0 : ℕ} (cp : ∀ j < 8, 0 < c j) (dp : ∀ j < 8, 0 < d j) (a0 : 0 < a 0) (am : ∀ j < 8, a 0 ≤ a j) (r0 : r 0 = 0)
    (st : ∀ i < K, 0 ≤ r i ∧ r i ≤ r (i+1) ∧ (i+1 = i0 ∨ v i+s i*(r (i+1)-r i) ≤ v (i+1)) ∧
      rs d a (r i)+2*(r (i+1)*(|v i|+|s i| *(r (i+1)-r i)))^2/rs c a (r (i+1)) ≤ 3*v i+r i*s i-4*|s i| *(r (i+1)-r i))
    (tl : 0 ≤ r K ∧ 5 ≤ a 0*r K^2 ∧ r K^3*v K ≤ -2*r K*(c 0*Real.exp (-a 0*r K^2)) ∧ rs d (fun j => a j-a 0) (r K) ≤ 2*a 0*c 0) : Ray (rs c a) (rs d a) (r i0) := by
  intro p q hp qc z
  --> p q : ℝ → ℝ;  hp : ∀ (r : ℝ), HasDerivAt p (q r) r;  qc : Continuous q;  z : p (r i0) = 0
  --> ⊢ ∀ᶠ (R : ℝ) in atTop, 0 ≤ ∫ (r : ℝ) in 0..R, r ^ 2 * (rs c a r * q r ^ 2 / 2 - rs d a r * p r ^ 2)
  have ap j h : 0 ≤ a j := a0.le.trans (am j h)
  have A : ∀ i ≤ K, 0 ≤ (∫ r in (0:ℝ)..r i, r^2*(rs c a r*q r^2/2-rs d a r*p r^2))+r i^3*v i*p (r i)^2 := by
    intro i; induction i with
    --> ⊢ 0 ≤ K → 0 ≤ (∫ (r : ℝ) in 0..r 0, …) + r 0 ^ 3 * v 0 * p (r 0) ^ 2
    | zero => simp [r0]
    | succ i ih =>
      --> i : ℕ
      --> ih : i ≤ K → 0 ≤ (∫ (r : ℝ) in 0..r i, r ^ 2 * (rs c a r * q r ^ 2 / 2 - rs d a r * p r ^ 2)) + r i ^ 3 * v i * p (r i) ^ 2
      --> ⊢ i + 1 ≤ K → 0 ≤ (∫ (r : ℝ) in 0..r (i + 1), …) + r (i + 1) ^ 3 * v (i + 1) * p (r (i + 1)) ^ 2
      intro l
      --> l : i + 1 ≤ K
      obtain ⟨h1,h2,h3,h4⟩ := st i l
      --> h1 : 0 ≤ r i;  h2 : r i ≤ r (i + 1);  h3 : i + 1 = i0 ∨ v i + s i * (r (i + 1) - r i) ≤ v (i + 1)
      --> h4 : rs d a (r i) + 2 * (r (i + 1) * (|v i| + |s i| * (r (i + 1) - r i))) ^ 2 / rs c a (r (i + 1)) ≤ 3 * v i + r i * s i - 4 * |s i| * (r (i + 1) - r i)
      have h5 := h1.trans h2
      --> h5 : 0 ≤ r (i + 1)
      have := ricc (rs_c c a) (rs_c d a) (rs_p cp) hp qc (fun x => (hasDerivAt_pow 3 x).fun_mul ((((hasDerivAt_id' x).sub_const (r i)).const_mul (s i)).const_add (v i))) h2 (by
        --> ⊢ ∀ r_1 ∈ Set.Icc (r i) (r (i + 1)), ∃ u, r_1 ^ 3 * (v i + s i * (r_1 - r i)) = r_1 * u ∧ r_1 ^ 2 * rs d a r_1 + 2 * u ^ 2 / rs c a r_1 ≤ ↑3 * r_1 ^ (3 - 1) * (v i + s i * (r_1 - r i)) + r_1 ^ 3 * (s i * 1)
        rintro x ⟨x1,x2⟩
        --> x : ℝ;  x1 : r i ≤ x;  x2 : x ≤ r (i + 1)
        --> ⊢ ∃ u, x ^ 3 * (v i + s i * (x - r i)) = x * u ∧ x ^ 2 * rs d a x + 2 * u ^ 2 / rs c a x ≤ ↑3 * x ^ (3 - 1) * (v i + s i * (x - r i)) + x ^ 3 * (s i * 1)
        have x0 := h1.trans x1
        --> x0 : 0 ≤ x
        refine ⟨x^2*(v i+s i*(x-r i)),by ring,?_⟩
        --> ⊢ x ^ 2 * rs d a x + 2 * (x ^ 2 * (v i + s i * (x - r i))) ^ 2 / rs c a x ≤ …
        have b : |s i*(x-r i)| ≤ |s i| *(r (i+1)-r i) := by rw [abs_mul,abs_of_nonneg (sub_nonneg.2 x1)]; /-> ⊢ |s i| * (x - r i) ≤ |s i| * (r (i + 1) - r i) -/ gcongr
        have b1 : |v i+s i*(x-r i)| ≤ |v i|+|s i| *(r (i+1)-r i) := (abs_add_le _ _).trans (by linarith)
        have m1 := rs_p (a := a) cp (r (i+1))
        --> m1 : 0 < rs c a (r (i + 1))
        have m2 := rs_m cp ap x0 x2
        --> m2 : rs c a (r (i + 1)) ≤ rs c a x
        have b2 : 2*(x*|v i+s i*(x-r i)|)^2/rs c a x ≤ 2*(r (i+1)*(|v i|+|s i| *(r (i+1)-r i)))^2/rs c a (r (i+1)) := by gcongr
        rw [mul_pow,sq_abs] at b2
        --> b2 : 2 * (x ^ 2 * (v i + s i * (x - r i)) ^ 2) / rs c a x ≤ …
        norm_num only
        --> ⊢ … ≤ 3 * x ^ 2 * (v i + s i * (x - r i)) + x ^ 3 * (s i * 1)
        linear_combination x^2*(b2+h4+rs_m dp ap h1 x1+4*(abs_le.1 b).1))
      --> this : (∫ (r : ℝ) in 0..r i, r ^ 2 * (rs c a r * q r ^ 2 / 2 - rs d a r * p r ^ 2)) + r i ^ 3 * (v i + s i * (r i - r i)) * p (r i) ^ 2 ≤ (∫ (r : ℝ) in 0..r (i + 1), r ^ 2 * (rs c a r * q r ^ 2 / 2 - rs d a r * p r ^ 2)) + r (i + 1) ^ 3 * (v i + s i * (r (i + 1) - r i)) * p (r (i + 1)) ^ 2
      simp only [sub_self,mul_zero,add_zero] at this
      --> this : … + r i ^ 3 * v i * p (r i) ^ 2 ≤ …
      refine ((ih (by omega)).trans this).trans ?_
      --> ⊢ … + r (i + 1) ^ 3 * (v i + s i * (r (i + 1) - r i)) * p (r (i + 1)) ^ 2 ≤ (∫ (r : ℝ) in 0..r (i + 1), r ^ 2 * (rs c a r * q r ^ 2 / 2 - rs d a r * p r ^ 2)) + …
      rcases h3 with e|e
      --> e : i + 1 = i0
      · simp [e,z]
      --> e : v i + s i * (r (i + 1) - r i) ≤ v (i + 1)
      · gcongr
  obtain ⟨t0,t1,t2,t3⟩ := tl
  --> t0 : 0 ≤ r K;  t1 : 5 ≤ a 0 * r K ^ 2
  --> t2 : r K ^ 3 * v K ≤ -2 * r K * (c 0 * Real.exp (-a 0 * r K ^ 2))
  --> t3 : rs d (fun j => a j - a 0) (r K) ≤ 2 * a 0 * c 0
  filter_upwards [eventually_ge_atTop (r K)] with R hR
  --> R : ℝ;  hR : r K ≤ R
  have c0 := cp 0 (by simp)
  --> c0 : 0 < c 0
  have := ricc (rs_c c a) (rs_c d a) (rs_p cp) hp qc (fun x => ((hasDerivAt_id' x).const_mul (-2)).fun_mul ((((hasDerivAt_pow 2 x).const_mul (-a 0)).exp).const_mul (c 0))) hR (by
    --> ⊢ ∀ r_1 ∈ Set.Icc (r K) R, ∃ u, -2 * r_1 * (c 0 * Real.exp (-a 0 * r_1 ^ 2)) = r_1 * u ∧ r_1 ^ 2 * rs d a r_1 + 2 * u ^ 2 / rs c a r_1 ≤ -2 * 1 * (c 0 * Real.exp (-a 0 * r_1 ^ 2)) + -2 * r_1 * (c 0 * (Real.exp (-a 0 * r_1 ^ 2) * (-a 0 * (↑2 * r_1 ^ (2 - 1)))))
    rintro x ⟨x1,-⟩
    --> x : ℝ;  x1 : r K ≤ x
    --> ⊢ ∃ u, -2 * x * (c 0 * Real.exp (-a 0 * x ^ 2)) = x * u ∧ x ^ 2 * rs d a x + 2 * u ^ 2 / rs c a x ≤ -2 * 1 * (c 0 * Real.exp (-a 0 * x ^ 2)) + -2 * x * (c 0 * (Real.exp (-a 0 * x ^ 2) * (-a 0 * (↑2 * x ^ (2 - 1)))))
    refine ⟨-2*(c 0*Real.exp (-a 0*x^2)),by ring,?_⟩
    --> ⊢ x ^ 2 * rs d a x + 2 * (-2 * (c 0 * Real.exp (-a 0 * x ^ 2))) ^ 2 / rs c a x ≤ …
    have n1 : rs d a x ≤ 2*a 0*c 0*Real.exp (-a 0*x^2) := by
      refine le_of_eq_of_le ?_ (mul_le_mul_of_nonneg_right ((rs_m dp (fun j h => sub_nonneg.2 (am j h)) t0 x1).trans t3) (Real.exp_pos _).le)
      --> ⊢ rs d a x = rs d (fun j => a j - a 0) x * Real.exp (-a 0 * x ^ 2)
      simp only [rs,sum_mul,mul_assoc,← Real.exp_add]; /-> ⊢ ∑ j ∈ range 8, d j * Real.exp (-a j * x ^ 2) = ∑ x_1 ∈ range 8, d x_1 * Real.exp (-(a x_1 - a 0) * x ^ 2 + -a 0 * x ^ 2) -/ exact sum_congr rfl fun _ _ => by congr 2; /-> x✝ : x✝¹ ∈ range 8  ⊢ -a x✝¹ * x ^ 2 = -(a x✝¹ - a 0) * x ^ 2 + -a 0 * x ^ 2 -/ ring
    have m1 : c 0*Real.exp (-a 0*x^2) ≤ rs c a x := single_le_sum (f := fun j => c j*Real.exp (-a j*x^2)) (fun j k => (mul_pos (cp j (mem_range.1 k)) (Real.exp_pos _)).le) (by simp)
    have m2 : 2*(-2*(c 0*Real.exp (-a 0*x^2)))^2/rs c a x ≤ 8*c 0*Real.exp (-a 0*x^2) := by
      rw [div_le_iff₀ (rs_p cp x)]; /-> ⊢ 2 * (-2 * (c 0 * Real.exp (-a 0 * x ^ 2))) ^ 2 ≤ 8 * c 0 * Real.exp (-a 0 * x ^ 2) * rs c a x -/ linear_combination 8*c 0*Real.exp (-a 0*x^2)*m1
    have : 5 ≤ a 0*x^2 := t1.trans (by gcongr)
    norm_num only
    --> ⊢ … ≤ -2 * (c 0 * Real.exp (-a 0 * x ^ 2)) + -2 * x * (c 0 * (Real.exp (-a 0 * x ^ 2) * (-a 0 * (2 * x ^ 1))))
    linear_combination x^2*n1+m2+2*c 0*Real.exp (-a 0*x^2)*this)
  --> this : (∫ (r : ℝ) in 0..r K, r ^ 2 * (rs c a r * q r ^ 2 / 2 - rs d a r * p r ^ 2)) + -2 * r K * (c 0 * Real.exp (-a 0 * r K ^ 2)) * p (r K) ^ 2 ≤ (∫ (r : ℝ) in 0..R, r ^ 2 * (rs c a r * q r ^ 2 / 2 - rs d a r * p r ^ 2)) + -2 * R * (c 0 * Real.exp (-a 0 * R ^ 2)) * p R ^ 2
  have R0 := t0.trans hR
  --> R0 : 0 ≤ R
  have u : 0 ≤ R*(c 0*Real.exp (-a 0*R^2))*p R^2 := by positivity
  linear_combination this+A K le_rfl+p (r K)^2*t2+2*u
def Po (m n : Space → ℝ) (N : ℝ) := ∀ f, TF f → 0 ≤ (∫ x, m x*gr f x)/2-(∫ x, n x*f x^2)+(∫ x, n x*f x)^2/N
lemma mkpo {c d a : ℕ → ℝ} {r0} (cp : ∀ j < 8, 0 < c j) (dp : ∀ j < 8, 0 < d j) (ap : ∀ j < 8, 0 < a j) (l : ∀ j < 8, d j ≤ a j*c j) (ray : Ray (rs c a) (rs d a) r0) (C : Space) :
    Po (fun x => rs c a ‖x-C‖) (fun x => rs d a ‖x-C‖) (∑ j ∈ range 8, d j*gv (a j)) := by
  intro f h
  --> f : Space → ℝ;  h : TF f
  --> ⊢ 0 ≤ ((∫ (x : Space), (fun x => rs c a ‖x - C‖) x * gr f x) / 2 - ∫ (x : Space), (fun x => rs d a ‖x - C‖) x * f x ^ 2) + (∫ (x : Space), (fun x => rs d a ‖x - C‖) x * f x) ^ 2 / ∑ j ∈ range 8, d j * gv (a j)
  have t : TF fun x => f (x+C) := ⟨h.s.comp (by fun_prop),h.c.comp_homeomorph (Homeomorph.addRight C)⟩
  have := poin (rs_c c a) (rs_c d a) (rs_p cp) (rs_p dp) ray (HI.sum (range 8) fun j k => (ga_i (ap j (mem_range.1 k))).sm (d j))
    (sum_pos (fun j k => by have := ap j (mem_range.1 k); have := dp j (mem_range.1 k); unfold gv; positivity) (by simp)) (by
      --> ⊢ ∀ (f : Space → ℝ) (e : Space) (L : ℝ), TF f → ‖e‖ = 1 → (∀ (x : Space), f x ^ 2 ≤ L ^ 2 * inner ℝ e x ^ 2) → 0 ≤ qf (rs c a) (rs d a) f
      intro f e L h e1 b
      --> h✝ : TF f✝;  t : TF fun x => f✝ (x + C);  e : Space;  L : ℝ;  e1 : ‖e‖ = 1
      --> b : ∀ (x : Space), f x ^ 2 ≤ L ^ 2 * inner ℝ e x ^ 2
      rw [qf,(h.ig (m := fun x => rs c a ‖x‖) (by fun_prop)).eq (HI.sum (range 8) fun j _ => (h.ig (ga_c (a j))).sm (c j)) (by simp [rs,ga,sum_mul,mul_assoc]),
        (h.i2 (m := fun x => rs d a ‖x‖) (by fun_prop)).eq (HI.sum (range 8) fun j _ => (h.i2 (ga_c (a j))).sm (d j)) (by simp [rs,ga,sum_mul,mul_assoc]),sub_nonneg,sum_div]
      --> ⊢ ∑ i ∈ range 8, d i * ∫ (x : Space), ga (a i) x * f x ^ 2 ≤ ∑ i ∈ range 8, (c i * ∫ (x : Space), ga (a i) x * gr f x) / 2
      refine sum_le_sum fun j k => ?_
      --> j : ℕ;  k : j ∈ range 8
      --> ⊢ d j * ∫ (x : Space), ga (a j) x * f x ^ 2 ≤ (c j * ∫ (x : Space), ga (a j) x * gr f x) / 2
      rw [mem_range] at k
      --> k : j < 8
      have := cp j k
      --> this : 0 < c j
      have : 0 ≤ ∫ x, ga (a j) x*f x^2 := by unfold ga; /-> ⊢ 0 ≤ ∫ (x : Space), Real.exp (-a j * ‖x‖ ^ 2) * f x ^ 2 -/ positivity
      linear_combination c j/2*oddH h e1 (ap j k) b+(∫ x, ga (a j) x*f x^2)*l j k) t
  --> this : 0 ≤ (qf (rs c a) (rs d a) fun x => f (x + C)) + (∫ (x : Space), rs d a ‖x‖ * f (x + C)) ^ 2 / ∑ i ∈ range 8, d i * gv (a i)
  rw [← integral_add_right_eq_self (fun x => _*gr f x) C,← integral_add_right_eq_self (fun x => _*f x^2) C,← integral_add_right_eq_self (fun x => _*f x) C]
  --> ⊢ 0 ≤ (∫ (x : Space), rs c a ‖x + C - C‖ * gr f (x + C) ∂volume) / 2 - ∫ (x : Space), rs d a ‖x + C - C‖ * f (x + C) ^ 2 ∂volume + (∫ (x : Space), rs d a ‖x + C - C‖ * f (x + C) ∂volume) ^ 2 / ∑ j ∈ range 8, d j * gv (a j)
  simpa only [qf,gr,D,fderiv_comp_add_right,add_sub_cancel_right] using this
lemma plum {f} (h : TF f) (c) : ∫ x, 1/‖x-c‖*f x^2 ≤ (∫ x, pl 0.0001 c x*f x^2)+0.00015*∫ x, gr f x := by
  have p : (0:ℝ) < 0.0001 := by norm_num
  have := (hi (h.ic c)).le ((h.i2 (pl_s p c).continuous).add ((hi (hardy2 h c).1).sm (3/80000))) fun x => by
    --> x : Space
    --> ⊢ 1 / ‖x - c‖ * f x ^ 2 ≤ pl 1e-4 c x * f x ^ 2 + 3 / 80000 * ((1 / ‖x - c‖) ^ 2 * f x ^ 2)
    suffices 1/‖x-c‖-3/80000*(1/‖x-c‖)^2 ≤ pl 0.0001 c x by linear_combination f x^2*this
    rw [pl,r2_eq]; have := norm_nonneg (x-c); generalize ‖x-c‖ = r at *
    --> r : ℝ;  this : 0 ≤ r  ⊢ 1 / r - 3 / 80000 * (1 / r) ^ 2 ≤ (√(r ^ 2 + 1e-4 ^ 2))⁻¹
    rcases this.eq_or_lt with rfl|r0
    --> this : 0 ≤ 0  ⊢ 1 / 0 - 3 / 80000 * (1 / 0) ^ 2 ≤ (√(0 ^ 2 + 1e-4 ^ 2))⁻¹
    · simp
    --> r0 : 0 < r
    rw [show 1/r-3/80000*(1/r)^2 = (r-3/80000)/r^2 by field_simp,← one_div,div_le_div_iff₀ (by positivity) (by positivity)]
    --> ⊢ (r - 3 / 80000) * √(r ^ 2 + 1e-4 ^ 2) ≤ 1 * r ^ 2
    rcases le_total r (3/80000) with l|l
    --> l : r ≤ 3 / 80000
    · exact (mul_nonpos_of_nonpos_of_nonneg (by linarith) (by positivity)).trans (by positivity)
    --> l : 3 / 80000 ≤ r
    refine le_of_sq_le_sq ?_ (by positivity)
    --> ⊢ ((r - 3 / 80000) * √(r ^ 2 + 1e-4 ^ 2)) ^ 2 ≤ (1 * r ^ 2) ^ 2
    rw [mul_pow,Real.sq_sqrt (by positivity)]; /-> ⊢ (r - 3 / 80000) ^ 2 * (r ^ 2 + 1e-4 ^ 2) ≤ (1 * r ^ 2) ^ 2 -/ nlinarith [mul_nonneg r0.le (sq_nonneg (r-0.000076))]
  --> this : ∫ (x : Space), 1 / ‖x - c‖ * f x ^ 2 ≤ (∫ (x : Space), pl 1e-4 c x * f x ^ 2) + 3 / 80000 * ∫ (x : Space), (1 / ‖x - c‖) ^ 2 * f x ^ 2
  linarith [(hardy2 h c).2]
def lap (g : Space → ℝ) (x) := ∑ k, D (ee k) (D (ee k) g) x
lemma oneb {s g : Space → ℝ} (ss : Smo s) (gs : Smo g) {m n : Fin 3 → Space → ℝ} {N : Fin 3 → ℝ} (mc : ∀ k, Continuous (m k)) (nc : ∀ k, Continuous (n k)) (po : ∀ k, Po (m k) (n k) (N k))
    (th : ∀ x, (∑ k, m k x)*Real.exp (-2*g x) ≤ 0.995) {Z : ℕ → ℝ} {C : ℕ → Space} (Z0 : ∀ j, 0 ≤ Z j) (Zs : ∑ j ∈ range 5, Z j = 16) (hV : ∀ x, VV nuclei x = ∑ j ∈ range 5, Z j*(1/‖x-C j‖)) {f} (h : TF f) :
    (∫ x, Real.exp (2*s x)*((∑ k, n k x)*Real.exp (-2*g x)-(∑ j ∈ range 5, Z j*pl 0.0001 (C j) x)-0.4975*(lap g x+gr g x)-0.5*gr s x)*f x^2)-∑ k, (∫ x, n k x*(Real.exp (s x-g x)*f x))^2/N k ≤
    ∫ x, ∑ k, (D (ee k) (fun x => Real.exp (2*s x)) x*f x+Real.exp (2*s x)*D (ee k) f x)*D (ee k) f x/2-VV nuclei x*(f x*(Real.exp (2*s x)*f x)) := by
  have fs := h.s
  --> fs : ContDiff ℝ (↑⊤) f
  have fc := fs.continuous; have sc := ss.continuous; have gc := gs.continuous
  --> fc : Continuous f;  sc : Continuous s;  gc : Continuous g
  have u := h.mul ss.exp
  --> u : TF fun x => Real.exp (s x) * f x
  have p := h.mul (ss.sub gs).exp
  --> p : TF fun x => Real.exp (s x - g x) * f x
  have pc c : Continuous (pl 0.0001 c) := (pl_s (by norm_num) c).continuous
  have e1 x : Real.exp (2*s x) = Real.exp (s x)^2 := by rw [two_mul,Real.exp_add,sq]
  have e2 x : Real.exp (-2*g x) = Real.exp (-g x)^2 := by rw [sq,← Real.exp_add]; congr 1; /-> ⊢ -2 * g x = -g x + -g x -/ ring
  have e3 x : Real.exp (s x-g x) = Real.exp (s x)*Real.exp (-g x) := Real.exp_add _ _
  have K := hi (h.int (fun x => ∑ k, (D (ee k) (fun x => Real.exp (2*s x)) x*f x+Real.exp (2*s x)*D (ee k) f x)*D (ee k) f x/2))
  --> K : HI (fun x => ∑ k, (D (ee k) (fun x => Real.exp (2 * s x)) x * f x + Real.exp (2 * s x) * D (ee k) f x) * D (ee k) f x / 2) (∫ (x : Space), ∑ k, (D (ee k) (fun x => Real.exp (2 * s x)) x * f x + Real.exp (2 * s x) * D (ee k) f x) * D (ee k) f x / 2)
  have V := (HI.sum (range 5) fun j _ => (hi (u.ic (C j))).sm (Z j)).cg (g := fun x => VV nuclei x*(f x*(Real.exp (2*s x)*f x))) fun x => by rw [hV,sum_mul,e1]; /-> x : Space  ⊢ ∑ i ∈ range 5, Z i * (1 / ‖x - C i‖ * (Real.exp (s x) * f x) ^ 2) = ∑ i ∈ range 5, Z i * (1 / ‖x - C i‖) * (f x * (Real.exp (s x) ^ 2 * f x)) -/ exact sum_congr rfl fun _ _ => by ring
  --> V : HI (fun x => VV nuclei x * (f x * (Real.exp (2 * s x) * f x))) (∑ i ∈ range 5, Z i * ∫ (x : Space), 1 / ‖x - C i‖ * (Real.exp (s x) * f x) ^ 2)
  rw [(K.sub V).2]
  --> ⊢ … ≤ (∫ (x : Space), …) - ∑ i ∈ range 5, Z i * ∫ (x : Space), 1 / ‖x - C i‖ * (Real.exp (s x) * f x) ^ 2
  have v := sum_le_sum (s := range 5) fun j _ => mul_le_mul_of_nonneg_left (plum u (C j)) (Z0 j)
  --> v : ∑ i ∈ range 5, Z i * ∫ (x : Space), 1 / ‖x - C i‖ * (Real.exp (s x) * f x) ^ 2 ≤ ∑ i ∈ range 5, Z i * ((∫ (x : Space), pl 1e-4 (C i) x * (Real.exp (s x) * f x) ^ 2) + 15e-5 * ∫ (x : Space), gr (fun x => Real.exp (s x) * f x) x)
  simp only [mul_add,sum_add_distrib,← sum_mul,Zs] at v
  --> v : … ≤ (∑ x ∈ range 5, Z x * ∫ (x_1 : Space), pl 1e-4 (C x) x_1 * (Real.exp (s x_1) * f x_1) ^ 2) + 16 * (15e-5 * …)
  have J := (((K.sub (HI.sum (range 5) fun j _ => (u.i2 (pc (C j))).sm (Z j))).sub (u.ig1.sm 0.0025)).sub (HI.sum univ fun k _ => ((p.ig (mc k)).sm (1/2)).sub (p.i2 (nc k)))).sub ((HI.sum univ fun k _ => u.dv (D_smo (v := ee k) gs) (ee k)).sm 0.4975)
  refine (sub_le_sub_right ((h.i2 (by unfold lap; fun_prop)).le J fun x => ?_) _).trans ?_
  --> x : Space
  --> ⊢ … ≤ … - ∑ i ∈ range 5, Z i * (pl 1e-4 (C i) x * (Real.exp (s x) * f x) ^ 2) - 25e-4 * gr (fun x => Real.exp (s x) * f x) x - ∑ i, (1 / 2 * (m i x * gr (fun x => Real.exp (s x - g x) * f x) x) - n i x * (Real.exp (s x - g x) * f x) ^ 2) - 0.4975 * ∑ i, (D (ee i) (D (ee i) g) x * (Real.exp (s x) * f x) ^ 2 + 2 * D (ee i) g x * (Real.exp (s x) * f x) * D (ee i) (fun x => Real.exp (s x) * f x) x)
  · have := mul_le_mul_of_nonneg_right (th x) (show 0 ≤ ∑ k, (Real.exp (s x)*(D (ee k) f x+(D (ee k) s x-D (ee k) g x)*f x))^2 by positivity)
    --> this : (∑ k, m k x) * Real.exp (-2 * g x) * ∑ k, (Real.exp (s x) * (D (ee k) f x + (D (ee k) s x - D (ee k) g x) * f x)) ^ 2 ≤ 0.995 * ∑ k, (Real.exp (s x) * (D (ee k) f x + (D (ee k) s x - D (ee k) g x) * f x)) ^ 2
    simp (disch := fun_prop) only [gr,lap,D_mul,D_exp,D_sub,D_const]
    simp only [e1,e2,e3,Fin.sum_univ_three,sum_range_succ,sum_range_zero] at this ⊢
    linarith only [this]
  · have : 0 ≤ ∫ x, gr (fun x => Real.exp (s x)*f x) x := integral_nonneg (gr_nn _)
    simp only [Fin.sum_univ_three]
    linarith only [this,v,po 0 _ p,po 1 _ p,po 2 _ p]
end
noncomputable section
open Finset Numerics
lemma kmono {S a b : ℝ} (S0 : 0 ≤ S) (a0 : 0 < a) (l : a ≤ b) (h : 6*S ≤ a^2) : 1/b-2*S/b^3 ≤ 1/a-2*S/a^3 := by
  obtain ⟨t,t0,rfl⟩ := exists_nonneg_add_of_le l
  --> t : ℝ;  t0 : 0 ≤ t;  l : a ≤ a + t  ⊢ 1 / (a + t) - 2 * S / (a + t) ^ 3 ≤ 1 / a - 2 * S / a ^ 3
  have := sub_nonneg.2 h
  --> this : 0 ≤ a ^ 2 - 6 * S
  rw [← sub_nonneg,show 1/a-2*S/a^3-(1/(a+t)-2*S/(a+t)^3) = t*((a^2-6*S)*(a+t)^2+S*(6*a*t+4*t^2))/(a^3*(a+t)^3) by field_simp; ring]; /-> ⊢ 0 ≤ t * ((a ^ 2 - 6 * S) * (a + t) ^ 2 + S * (6 * a * t + 4 * t ^ 2)) / (a ^ 3 * (a + t) ^ 3) -/ positivity
lemma ktan {S r e q : ℝ} (S0 : 0 ≤ S) (r0 : 0 < r) (q0 : 0 < q) (hr : 25*S ≤ r^2) (hq : 25*S ≤ q^2) (he : e^2 ≤ 25*S) (l : r+e ≤ q) : 1/q-2*S/q^3 ≤ 1/r-(r^2-6*S)/r^4*e+2/r^3*(e^2-S) := by
  have T p (h : r ≤ 2*p) : 1/p-2*S/p^3 ≤ 1/r-(r^2-6*S)/r^4*(p-r)+2/r^3*((p-r)^2-S) := by
    have p0 : 0 < p := by linarith
    have := sub_nonneg.2 h
    --> this : 0 ≤ 2 * p - r
    exact sub_nonneg.1 ((show 0 ≤ (p-r)^2*((2*p-r)/(p*r^3)+2*S*(3*p^2+2*p*r+r^2)/(p^3*r^4)) by positivity).trans_eq (by field_simp; /-> ⊢ (p - r) ^ 2 * (p ^ 2 * r * (p * 2 - r) + 2 * S * (p * (p * 3 + r * 2) + r ^ 2)) = p ^ 3 * (r ^ 3 - (p - r) * (r ^ 2 - S * 6) + r * 2 * ((p - r) ^ 2 - S)) - r ^ 4 * (p ^ 2 - 2 * S) -/ ring))
  by_cases c : r ≤ 2*(r+e)
  --> c : r ≤ 2 * (r + e)
  · exact (kmono S0 (by linarith) l (by nlinarith)).trans (by simpa using T _ c)
  --> c : ¬r ≤ 2 * (r + e)
  have := (abs_le_of_sq_le_sq' (he.trans hq) q0.le).1
  --> this : -q ≤ e
  refine (kmono (a := r/2) S0 (by linarith) (by linarith) (by linarith)).trans ((T _ (by linarith)).trans ?_)
  --> ⊢ 1 / r - (r ^ 2 - 6 * S) / r ^ 4 * (r / 2 - r) + 2 / r ^ 3 * ((r / 2 - r) ^ 2 - S) ≤ …
  have : 0 ≤ r^2-6*S := by linarith
  have a : e ≤ r/2-r := by linarith
  have b : (r/2-r)^2 ≤ e^2 := by nlinarith
  linear_combination (r^2-6*S)/r^4*a+2/r^3*b
def av (l f : ℕ → ℝ) := ∑ a ∈ range 8, l a*f a
def Pr (l : ℕ → ℝ) := (∀ a < 8, 0 ≤ l a) ∧ ∑ a ∈ range 8, l a = 1
section
variable {l m f g : ℕ → ℝ} {c : ℝ}
lemma Pr.cn (h : Pr l) (c) : av l (fun _ => c) = c := by rw [av,← sum_mul,h.2,one_mul]
lemma Pr.le (h : Pr l) (k : ∀ a < 8, f a ≤ g a) : av l f ≤ av l g := sum_le_sum fun a m => mul_le_mul_of_nonneg_left (k a (mem_range.1 m)) (h.1 a (mem_range.1 m))
lemma av_a : av l (fun a => f a+g a) = av l f+av l g := by simp [av,mul_add,sum_add_distrib]
lemma av_s : av l (fun a => f a-g a) = av l f-av l g := by simp [av,mul_sub]
lemma av_l : av l (fun a => c*f a) = c*av l f := by simp [av,mul_sum,mul_left_comm]
lemma av_r : av l (fun a => f a*c) = av l f*c := by simp [av,sum_mul,mul_assoc]
end
def Cloud (x : Space) (l : ℕ → ℝ) (p : ℕ → Space) (w S g : ℕ → ℝ) := 0 < av l w ∧ ∃ s t : ℝ, 0 ≤ s ∧ (∀ a < 8, 0 < w a ∧ s ≤ S a ∧ t ≤ g a) ∧ ∀ n : Space, ‖n‖ = 1 → ∃ d : ℕ → ℝ, (∀ a < 8, inner ℝ n (p a-x) = d a) ∧
  av l d = 0 ∧ av l (fun a => d a^2) ≤ s ∧ av l (fun a => w a*d a^2) ≤ s*av l w ∧ -t*av l w ≤ av l (fun a => w a*d a) ∧ ∀ a < 8, ∀ b < 8, (d a-d b)^2 ≤ 12*s
def Ker (r g S k : ℝ) := ∃ q > 0, r+g ≤ q ∧ 25*S ≤ q^2 ∧ k ≤ 1/q-2*S/q^3
lemma halfp {x y l m p p' w w' S S' g g'} (L : Pr l) (M : Pr m) (A : Cloud x l p w S g) (B : Cloud y m p' w' S' g') (ne : x ≠ y) {k : ℕ → ℕ → ℝ}
    (h : ∀ a < 8, ∀ b < 8, Ker ‖p a-p' b‖ (max (g a) (g' b)) (S a+S' b) (k a b)) : av l (fun a => w a*av m (k a)) ≤ av l w*(1/‖x-y‖) := by
  obtain ⟨W,s,t,s0,hs,A⟩ := A
  --> W : 0 < av l w;  s t : ℝ;  s0 : 0 ≤ s;  hs : ∀ a < 8, 0 < w a ∧ s ≤ S a ∧ t ≤ g a
  --> A : ∀ (n : Space), ‖n‖ = 1 → ∃ d, (∀ a < 8, inner ℝ n (p a - x) = d a) ∧ av l d = 0 ∧ (av l fun a => d a ^ 2) ≤ s ∧ (av l fun a => w a * d a ^ 2) ≤ s * av l w ∧ (-t * av l w ≤ av l fun a => w a * d a) ∧ ∀ a < 8, ∀ b < 8, (d a - d b) ^ 2 ≤ 12 * s
  obtain ⟨-,s',t',s1,hs',B⟩ := B
  --> s' t' : ℝ;  s1 : 0 ≤ s';  hs' : ∀ a < 8, 0 < w' a ∧ s' ≤ S' a ∧ t' ≤ g' a
  --> B : ∀ (n : Space), ‖n‖ = 1 → ∃ d, (∀ a < 8, inner ℝ n (p' a - y) = d a) ∧ av m d = 0 ∧ (av m fun a => d a ^ 2) ≤ s' ∧ (av m fun a => w' a * d a ^ 2) ≤ s' * av m w' ∧ (-t' * av m w' ≤ av m fun a => w' a * d a) ∧ ∀ a < 8, ∀ b < 8, (d a - d b) ^ 2 ≤ 12 * s'
  have r0 := norm_sub_pos_iff.2 ne
  --> r0 : 0 < ‖x - y‖
  obtain ⟨n,n1,nr⟩ : ∃ n : Space, ‖n‖ = 1 ∧ inner ℝ n (x-y) = ‖x-y‖ := ⟨‖x-y‖⁻¹•(x-y),norm_smul_inv_norm (sub_ne_zero.2 ne),by rw [real_inner_smul_left,real_inner_self_eq_norm_sq]; /-> ⊢ ‖x - y‖⁻¹ * ‖x - y‖ ^ 2 = ‖x - y‖ -/ field_simp⟩
  generalize ‖x-y‖ = r at *
  --> r : ℝ;  r0 : 0 < r;  nr : inner ℝ n (x - y) = r
  --> ⊢ (av l fun a => w a * av m (k a)) ≤ av l w * (1 / r)
  have H a (ha : a < 8) b (hb : b < 8) : Ker ‖p a-p' b‖ t (s+s') (k a b) := by
    obtain ⟨q,q0,q1,q2,q3⟩ := h a ha b hb
    --> q : ℝ;  q0 : q > 0;  q1 : ‖p a - p' b‖ + max (g a) (g' b) ≤ q;  q2 : 25 * (S a + S' b) ≤ q ^ 2
    --> q3 : k a b ≤ 1 / q - 2 * (S a + S' b) / q ^ 3
    obtain ⟨-,u,v⟩ := hs a ha; have := (hs' b hb).2.1
    --> u : s ≤ S a;  v : t ≤ g a;  this : s' ≤ S' b
    exact ⟨q,q0,by linarith [le_max_left (g a) (g' b)],by linarith,q3.trans (by gcongr)⟩
  rcases le_total (r^2) (25*(s+s')) with c|c
  --> c : r ^ 2 ≤ 25 * (s + s')
  · rw [← av_r]; refine L.le fun a ha => mul_le_mul_of_nonneg_left ((M.le fun b hb => ?_).trans_eq (M.cn _)) (hs a ha).1.le
    --> a : ℕ;  ha : a < 8;  b : ℕ;  hb : b < 8  ⊢ k a b ≤ 1 / r
    obtain ⟨q,q0,q1,q2,q3⟩ := H a ha b hb
    --> q : ℝ;  q0 : q > 0;  q1 : ‖p a - p' b‖ + t ≤ q;  q2 : 25 * (s + s') ≤ q ^ 2
    --> q3 : k a b ≤ 1 / q - 2 * (s + s') / q ^ 3
    exact q3.trans ((sub_le_self _ (by positivity)).trans (one_div_le_one_div_of_le r0 (le_of_sq_le_sq (c.trans q2) q0.le)))
  --> c : 25 * (s + s') ≤ r ^ 2
  obtain ⟨d,d0,-,-,d3,d4,d5⟩ := A n n1
  --> d : ℕ → ℝ;  d0 : ∀ a < 8, inner ℝ n (p a - x) = d a;  d3 : (av l fun a => w a * d a ^ 2) ≤ s * av l w
  --> d4 : -t * av l w ≤ av l fun a => w a * d a;  d5 : ∀ a < 8, ∀ b < 8, (d a - d b) ^ 2 ≤ 12 * s
  obtain ⟨e,e0,e1,e2,-,-,e5⟩ := B n n1
  --> e : ℕ → ℝ;  e0 : ∀ a < 8, inner ℝ n (p' a - y) = e a;  e1 : av m e = 0
  --> e2 : (av m fun a => e a ^ 2) ≤ s';  e5 : ∀ a < 8, ∀ b < 8, (e a - e b) ^ 2 ≤ 12 * s'
  obtain ⟨u,hu⟩ : ∃ u, av l (fun a => w a*d a) = u*av l w := ⟨_,(div_mul_cancel₀ _ W.ne').symm⟩
  have ut : -t ≤ u := le_of_mul_le_mul_right (hu ▸ d4) W
  have X (A B C v : ℝ) : av l (fun a => w a*(A-B*(d a-v)+C*(d a-v)^2)) = (A-B*(u-v)+C*(v^2-2*u*v))*av l w+C*av l (fun a => w a*d a^2) := by
    simp only [av,sum_range_succ,sum_range_zero] at hu ⊢; /-> hu : 0 + l 0 * (w 0 * d 0) + l 1 * (w 1 * d 1) + l 2 * (w 2 * d 2) + l 3 * (w 3 * d 3) + l 4 * (w 4 * d 4) + l 5 * (w 5 * d 5) + l 6 * (w 6 * d 6) + l 7 * (w 7 * d 7) = u * (0 + l 0 * w 0 + l 1 * w 1 + l 2 * w 2 + l 3 * w 3 + l 4 * w 4 + l 5 * w 5 + l 6 * w 6 + l 7 * w 7)  ⊢ (long) -/ linear_combination (-B-2*C*v)*hu
  have Y (A B C v : ℝ) : av m (fun a => A-B*(v-e a)+C*(v-e a)^2) = A-B*v+C*v^2+C*av m (fun a => e a^2) := by
    have := M.2
    --> this : ∑ a ∈ range 8, m a = 1
    simp only [av,sum_range_succ,sum_range_zero] at this e1 ⊢; /-> this : 0 + m 0 + m 1 + m 2 + m 3 + m 4 + m 5 + m 6 + m 7 = 1;  e1 : 0 + m 0 * e 0 + m 1 * e 1 + m 2 * e 2 + m 3 * e 3 + m 4 * e 4 + m 5 * e 5 + m 6 * e 6 + m 7 * e 7 = 0  ⊢ (long) -/ linear_combination (B-2*C*v)*e1+(A-B*v+C*v^2)*this
  have da a (ha : a < 8) : (d a-u)^2 ≤ 12*s := by
    have := L.le (f := fun b => w b*((d a-u)^2-2*(d a-u)*(d b-u)+0*(d b-u)^2)) (g := fun b => (12*s)*w b) fun b hb => by
      --> b : ℕ;  hb : b < 8
      --> ⊢ w b * ((d a - u) ^ 2 - 2 * (d a - u) * (d b - u) + 0 * (d b - u) ^ 2) ≤ 12 * s * w b
      have := (hs b hb).1; /-> this : 0 < w b -/ linear_combination w b*(d5 a ha b hb+sq_nonneg (d b-u))
    --> this : (av l fun b => w b * ((d a - u) ^ 2 - 2 * (d a - u) * (d b - u) + 0 * (d b - u) ^ 2)) ≤ av l fun b => 12 * s * w b
    rw [X,av_l (c := 12*s)] at this; /-> this : (((d a - u) ^ 2 - 2 * (d a - u) * (u - u) + 0 * (u ^ 2 - 2 * u * u)) * av l w + 0 * av l fun a => w a * d a ^ 2) ≤ 12 * s * av l w -/ exact le_of_mul_le_mul_right (by linarith only [this]) W
  have eb a (ha : a < 8) : e a^2 ≤ 12*s' := by
    have := M.le (f := fun b => e a^2-(2*e a)*e b) (g := fun _ => 12*s') fun b hb => by linarith only [e5 a ha b hb,sq_nonneg (e b)]
    --> this : (av m fun b => e a ^ 2 - 2 * e a * e b) ≤ av m fun x => 12 * s'
    rw [av_s,M.cn,M.cn,av_l,e1] at this; /-> this : e a ^ 2 - 2 * e a * 0 ≤ 12 * s' -/ linarith only [this]
  refine (L.le (g := fun a => w a*((1/r-2/r^3*s)-(r^2-6*(s+s'))/r^4*(d a-u)+2/r^3*(d a-u)^2)) fun a ha => mul_le_mul_of_nonneg_left ?_ (hs a ha).1.le).trans ?_
  --> a : ℕ;  ha : a < 8
  --> ⊢ av m (k a) ≤ 1 / r - 2 / r ^ 3 * s - (r ^ 2 - 6 * (s + s')) / r ^ 4 * (d a - u) + 2 / r ^ 3 * (d a - u) ^ 2
  · refine ((M.le fun b hb => ?_).trans_eq (Y (1/r-2/r^3*(s+s')) ((r^2-6*(s+s'))/r^4) (2/r^3) (d a-u))).trans (by linear_combination 2/r^3*e2)
    --> b : ℕ;  hb : b < 8
    --> ⊢ k a b ≤ 1 / r - 2 / r ^ 3 * (s + s') - (r ^ 2 - 6 * (s + s')) / r ^ 4 * (d a - u - e b) + 2 / r ^ 3 * (d a - u - e b) ^ 2
    obtain ⟨q,q0,q1,q2,q3⟩ := H a ha b hb
    --> q : ℝ;  q0 : q > 0;  q1 : ‖p a - p' b‖ + t ≤ q;  q2 : 25 * (s + s') ≤ q ^ 2
    --> q3 : k a b ≤ 1 / q - 2 * (s + s') / q ^ 3
    refine q3.trans ((ktan (e := d a-u-e b) (by positivity) r0 q0 c q2 (by linarith only [da a ha,eb b hb,sq_nonneg (d a-u+e b),s0,s1]) ?_).trans_eq (by ring))
    --> ⊢ r + (d a - u - e b) ≤ q
    have i := real_inner_le_norm n (p a-p' b); have j := d0 a ha; have k := e0 b hb
    --> h : ∀ a < 8, ∀ b < 8, Ker ‖p a - p' b‖ (max (g a) (g' b)) (S a + S' b) (k✝ a b)
    --> H : ∀ a < 8, ∀ b < 8, Ker ‖p a - p' b‖ t (s + s') (k✝ a b)
    --> q3 : k✝ a b ≤ 1 / q - 2 * (s + s') / q ^ 3;  i : inner ℝ n (p a - p' b) ≤ ‖n‖ * ‖p a - p' b‖
    --> j : inner ℝ n (p a - x) = d a;  k : inner ℝ n (p' b - y) = e b
    rw [inner_sub_right] at i j k nr; rw [n1] at i; /-> nr : inner ℝ n x - inner ℝ n y = r;  i : inner ℝ n (p a) - inner ℝ n (p' b) ≤ 1 * ‖p a - p' b‖;  j : inner ℝ n (p a) - inner ℝ n x = d a;  k : inner ℝ n (p' b) - inner ℝ n y = e b -/ linarith only [i,j,k,nr,ut,q1]
  --> ⊢ (av l fun a => w a * (1 / r - 2 / r ^ 3 * s - (r ^ 2 - 6 * (s + s')) / r ^ 4 * (d a - u) + 2 / r ^ 3 * (d a - u) ^ 2)) ≤ av l w * (1 / r)
  · rw [X]; /-> ⊢ ((1 / r - 2 / r ^ 3 * s - (r ^ 2 - 6 * (s + s')) / r ^ 4 * (u - u) + 2 / r ^ 3 * (u ^ 2 - 2 * u * u)) * av l w + 2 / r ^ 3 * av l fun a => w a * d a ^ 2) ≤ av l w * (1 / r) -/ linear_combination 2/r^3*(d3+av l w*sq_nonneg u)
def wt (o : ℕ → ℝ) (h : ℝ) (x : Space) (a : ℕ) := lam a ((x 0-o 0)/h) ((x 1-o 1)/h) ((x 2-o 2)/h)
def Bx (o : ℕ → ℝ) (h : ℝ) (x : Space) := ∀ k : Fin 3, o k ≤ x k ∧ x k ≤ o k+h
lemma Bx.t {o h x} (b : Bx o h x) (h0 : 0 < h) (k : Fin 3) : 0 ≤ (x k-o k)/h ∧ (x k-o k)/h ≤ 1 := ⟨div_nonneg (by linarith [b k]) h0.le,(div_le_one h0).2 (by linarith [b k])⟩
lemma wt_p {o h x} (b : Bx o h x) (h0 : 0 < h) : Pr (wt o h x) := by
  have l a j (k : Fin 3) : 0 ≤ lin a j ((x k-o k)/h) := by unfold lin; /-> ⊢ 0 ≤ if bit a j = 0 then 1 - (x.ofLp k - o ↑k) / h else (x.ofLp k - o ↑k) / h -/ split_ifs <;> linarith [b.t h0 k]
  exact ⟨fun a _ => mul_nonneg (mul_nonneg (l a 0 0) (l a 1 1)) (l a 2 2),by simp [sum_range_succ,wt,lam,lin,bit]; ring⟩
lemma mkcloud {o h x} (b : Bx o h x) (h0 : 0 < h) {y : Space} {z : Fin 3 → ℝ} (z1 : ∀ k, z k^2 = 1) (hy : ∀ k, y k = z k*x k) {p : ℕ → Space} {w S g : ℕ → ℝ} {lo r : ℝ} (l0 : 0 < lo)
    (H : ∀ a < 8, lo ≤ w a ∧ w a ≤ r*lo ∧ r*h^2/4 ≤ S a ∧ (r-1)*h/4 ≤ g a) (hp : ∀ a < 8, ∀ k : Fin 3, p a k = z k*(o k+h*bit a k)) : Cloud y (wt o h x) p w S g := by
  have L := wt_p b h0
  --> L : Pr (wt o h x)
  have W : lo ≤ av (wt o h x) w := (L.cn lo).ge.trans (L.le fun a ha => (H a ha).1)
  have r1 : 0 ≤ r-1 := by obtain ⟨a,b,-⟩ := H 0 (by simp); /-> a : lo ≤ w 0;  b : w 0 ≤ r * lo -/ nlinarith
  have r0 : 0 < r := by linarith
  refine ⟨by linarith,r*h^2/4,(r-1)*h/4,by positivity,fun a ha => ⟨l0.trans_le (H a ha).1,(H a ha).2.2⟩,fun n n1 => ?_⟩
  --> n : Space;  n1 : ‖n‖ = 1
  --> ⊢ ∃ d, (∀ a < 8, inner ℝ n (p a - y) = d a) ∧ av (wt o h x) d = 0 ∧ (av (wt o h x) fun a => d a ^ 2) ≤ r * h ^ 2 / 4 ∧ (av (wt o h x) fun a => w a * d a ^ 2) ≤ r * h ^ 2 / 4 * av (wt o h x) w ∧ (-((r - 1) * h / 4) * av (wt o h x) w ≤ av (wt o h x) fun a => w a * d a) ∧ ∀ a < 8, ∀ b < 8, (d a - d b) ^ 2 ≤ 12 * (r * h ^ 2 / 4)
  obtain ⟨m,hm⟩ : ∃ m : Fin 3 → ℝ, ∀ k, m k = n k*z k := ⟨_,fun _ => rfl⟩
  have m1 : ∑ k, m k^2 = 1 := by simpa [hm,mul_pow,z1,n1] using (EuclideanSpace.norm_sq_eq n).symm
  let d (a : ℕ) := ∑ k : Fin 3, m k*(o k+h*bit a k-x k)
  have d1 : av (wt o h x) d = 0 := by simp [av,d,Fin.sum_univ_three,sum_range_succ,wt,lam,lin,bit]; field_simp; ring
  have d2 : av (wt o h x) (fun a => d a^2) ≤ h^2/4 := by
    have : av (wt o h x) (fun a => d a^2) = h^2/4*(∑ k, m k^2)-∑ k : Fin 3, (m k*(x k-o k-h/2))^2 := by simp [av,d,Fin.sum_univ_three,sum_range_succ,wt,lam,lin,bit]; field_simp; ring
    rw [this,m1,mul_one]; /-> ⊢ h ^ 2 / 4 - ∑ k, (m k * (x.ofLp k - o ↑k - h / 2)) ^ 2 ≤ h ^ 2 / 4 -/ exact sub_le_self _ (by positivity)
  refine ⟨d,fun a ha => ?_,d1,by linear_combination d2+h^2/4*r1,?_,?_,fun a _ b _ => ?_⟩
  --> a : ℕ;  ha : a < 8  ⊢ inner ℝ n (p a - y) = d a
  · rw [PiLp.inner_apply]; /-> ⊢ ∑ i, inner ℝ (n.ofLp i) ((p a - y).ofLp i) = d a -/ exact sum_congr rfl fun k _ => by simp [hp a ha,hy,hm]; /-> k : Fin 3;  x✝ : k ∈ univ  ⊢ (z k * (o ↑k + h * ↑(bit a ↑k)) - z k * x.ofLp k) * n.ofLp k = n.ofLp k * z k * (o ↑k + h * ↑(bit a ↑k) - x.ofLp k) -/ ring
  --> ⊢ (av (wt o h x) fun a => w a * d a ^ 2) ≤ r * h ^ 2 / 4 * av (wt o h x) w
  · have := L.le fun a ha => mul_le_mul_of_nonneg_right (H a ha).2.1 (sq_nonneg (d a))
    --> this : (av (wt o h x) fun a => w a * d a ^ 2) ≤ av (wt o h x) fun a => r * lo * d a ^ 2
    rw [av_l] at this; /-> this : (av (wt o h x) fun a => w a * d a ^ 2) ≤ r * lo * av (wt o h x) fun a => d a ^ 2 -/ linear_combination this+r*lo*d2+r*h^2/4*W
  --> ⊢ -((r - 1) * h / 4) * av (wt o h x) w ≤ av (wt o h x) fun a => w a * d a
  · have := L.le (f := fun a => (h*(r+1)*lo)*d a-((r-1)*lo)*(d a^2+h^2/4)) (g := fun a => (2*h)*(w a*d a)) fun a ha => by
      --> a : ℕ;  ha : a < 8
      --> ⊢ h * (r + 1) * lo * d a - (r - 1) * lo * (d a ^ 2 + h ^ 2 / 4) ≤ 2 * h * (w a * d a)
      linear_combination (d a+h/2)^2*(H a ha).1+(d a-h/2)^2*(H a ha).2.1
    --> this : (av (wt o h x) fun a => h * (r + 1) * lo * d a - (r - 1) * lo * (d a ^ 2 + h ^ 2 / 4)) ≤ av (wt o h x) fun a => 2 * h * (w a * d a)
    rw [av_s,av_l,av_l,av_l,av_a,L.cn,d1] at this
    --> this : h * (r + 1) * lo * 0 - (r - 1) * lo * ((av (wt o h x) fun a => d a ^ 2) + h ^ 2 / 4) ≤ 2 * h * av (wt o h x) fun a => w a * d a
    exact le_of_mul_le_mul_left (a := 2*h) (by linear_combination this+(r-1)*lo*d2+(r-1)*h^2/2*W) (by positivity)
  --> a : ℕ;  x✝¹ : a < 8;  b : ℕ;  x✝ : b < 8
  · have e : d a-d b = ∑ k : Fin 3, m k*(h*((bit a k:ℝ)-bit b k)) := by simp only [d,Fin.sum_univ_three]; /-> ⊢ m 0 * (o ↑0 + h * ↑(bit a ↑0) - x.ofLp 0) + m 1 * (o ↑1 + h * ↑(bit a ↑1) - x.ofLp 1) + m 2 * (o ↑2 + h * ↑(bit a ↑2) - x.ofLp 2) - (m 0 * (o ↑0 + h * ↑(bit b ↑0) - x.ofLp 0) + m 1 * (o ↑1 + h * ↑(bit b ↑1) - x.ofLp 1) + m 2 * (o ↑2 + h * ↑(bit b ↑2) - x.ofLp 2)) = m 0 * (h * (↑(bit a ↑0) - ↑(bit b ↑0))) + m 1 * (h * (↑(bit a ↑1) - ↑(bit b ↑1))) + m 2 * (h * (↑(bit a ↑2) - ↑(bit b ↑2))) -/ ring
    have u k : (h*((bit a k:ℝ)-bit b k))^2 ≤ h^2 := by
      unfold bit; /-> ⊢ (h * (↑(a / 2 ^ k % 2) - ↑(b / 2 ^ k % 2))) ^ 2 ≤ h ^ 2 -/ rcases Nat.mod_two_eq_zero_or_one (a/2^k) with i|i <;> rcases Nat.mod_two_eq_zero_or_one (b/2^k) with j|j <;> simp [i,j,sq_nonneg]
    rw [e]; refine (sum_mul_sq_le_sq_mul_sq _ _ _).trans ?_
    --> ⊢ (∑ i, m i ^ 2) * ∑ i, (h * (↑(bit a ↑i) - ↑(bit b ↑i))) ^ 2 ≤ 12 * (r * h ^ 2 / 4)
    rw [m1,one_mul]; refine (sum_le_sum fun (k : Fin 3) _ => u k).trans ?_
    --> ⊢ ∑ i, h ^ 2 ≤ 12 * (r * h ^ 2 / 4)
    simp; /-> ⊢ 3 * h ^ 2 ≤ 12 * (r * h ^ 2 / 4) -/ linear_combination 3*h^2*r1
def sp (f : ℕ → ℝ) : Space := WithLp.toLp 2 fun k => f k
def KV (i j : ℕ) := (∑ k ∈ range 48, rF i k*rF j k)+ru i+ru j
lemma KV_c (i j) : KV i j = KV j i := by simp only [KV,mul_comm (rF i _)]; /-> ⊢ ∑ x ∈ range 48, rF j x * rF i x + ru i + ru j = ∑ k ∈ range 48, rF j k * rF i k + ru j + ru i -/ ring
lemma KV_le (i j) : KV i j ≤ kn i j/1099511627776 := by
  have : (∑ k ∈ range 48, vF i k*vF j k)+vu i+vu j ≤ kn i j+18014398509481984 := by unfold kn; /-> ⊢ … ≤ ∑ k ∈ range 48, vF i k * vF j k + vu i + vu j - 18014398509481984 + 18014398509481984 -/ exact le_tsub_add
  have := (Nat.cast_le (α := ℝ)).2 this
  --> this : ↑(∑ k ∈ range 48, vF i k * vF j k + vu i + vu j) ≤ ↑(kn i j + 18014398509481984)
  push_cast at this
  --> this : ∑ x ∈ range 48, ↑(vF i x) * ↑(vF j x) + ↑(vu i) + ↑(vu j) ≤ ↑(kn i j) + 18014398509481984
  have e : ∑ k ∈ range 48, rF i k*rF j k = ((∑ k ∈ range 48, (vF i k:ℝ)*vF j k)-8388608*(∑ k ∈ range 48, ((vF i k:ℝ)-4194304))-8388608*∑ k ∈ range 48, ((vF j k:ℝ)-4194304))/1099511627776 := by
    rw [mul_sum,mul_sum,← sum_sub_distrib,← sum_sub_distrib,sum_div]; /-> ⊢ ∑ k ∈ range 48, rF i k * rF j k = ∑ i_1 ∈ range 48, (↑(vF i i_1) * ↑(vF j i_1) - 8388608 * (↑(vF i i_1) - 4194304) - 8388608 * (↑(vF j i_1) - 4194304)) / 1099511627776 -/ exact sum_congr rfl fun _ _ => by unfold rF; /-> x✝ : x✝¹ ∈ range 48  ⊢ (↑(vF i x✝¹) - 8388608) / 1048576 * ((↑(vF j x✝¹) - 8388608) / 1048576) = (↑(vF i x✝¹) * ↑(vF j x✝¹) - 8388608 * (↑(vF i x✝¹) - 4194304) - 8388608 * (↑(vF j x✝¹) - 4194304)) / 1099511627776 -/ ring
  unfold KV ru; /-> ⊢ ∑ k ∈ range 48, rF i k * rF j k + (↑(vu i) - 9007199254740992 + 8388608 * ∑ k ∈ range 48, (↑(vF i k) - 4194304)) / 1099511627776 + (↑(vu j) - 9007199254740992 + 8388608 * ∑ k ∈ range 48, (↑(vF j k) - 4194304)) / 1099511627776 ≤ ↑(kn i j) / 1099511627776 -/ linarith
lemma ok_ker {K w d g S r q : ℕ} (h : ok2 K w d g S r q = 0) {k ρ : ℝ} (hk : k ≤ K/1099511627776) (hd : (ρ*16384)^2 = d) : Ker ρ (g/16384) (S/268435456) (k/(w/18014398509481984)) := by
  simp only [ok2,ite_eq_left_iff,one_ne_zero,imp_false,not_not,and_assoc] at h
  --> h : d ≤ r * r ∧ r + g ≤ q ∧ 25 * S ≤ q * q ∧ 0 < q ∧ K ≤ w / (q + (2 * S * q / (q * q - 2 * S) + 1))
  obtain ⟨a,b,c,q0,e⟩ := h
  --> a : d ≤ r * r;  b : r + g ≤ q;  c : 25 * S ≤ q * q;  q0 : 0 < q
  --> e : K ≤ w / (q + (2 * S * q / (q * q - 2 * S) + 1))
  have p : 2*S < q*q := by have := Nat.mul_pos q0 q0; /-> this : 0 < q * q -/ omega
  have u := Nat.lt_mul_div_succ (2*S*q) (Nat.sub_pos_of_lt p)
  --> u : 2 * S * q < (q * q - 2 * S) * (2 * S * q / (q * q - 2 * S) + 1)
  generalize 2*S*q/(q*q-2*S)+1 = t at *
  --> t : ℕ;  e : K ≤ w / (q + t);  u : 2 * S * q < (q * q - 2 * S) * t
  rw [Nat.le_div_iff_mul_le (by omega)] at e
  --> e : K * (q + t) ≤ w
  rify [p.le] at a b c q0 e u
  --> a : ↑d ≤ ↑r * ↑r;  b : ↑r + ↑g ≤ ↑q;  c : 25 * ↑S ≤ ↑q * ↑q;  q0 : 0 < ↑q;  e : ↑K * (↑q + ↑t) ≤ ↑w
  --> u : 2 * ↑S * ↑q < (↑q * ↑q - 2 * ↑S) * ↑t
  have p : (0:ℝ) ≤ q*q-2*S := by linarith [S.cast_nonneg (α := ℝ)]
  have : ρ*16384 ≤ r := le_of_sq_le_sq (by linarith) (by positivity)
  refine ⟨q/16384,by positivity,by linarith,by linarith,?_⟩
  --> ⊢ k / (↑w / 18014398509481984) ≤ 1 / (↑q / 16384) - 2 * (↑S / 268435456) / (↑q / 16384) ^ 3
  refine le_of_le_of_eq (b := (16384*(q*q-2*S)/(q:ℝ)^3:ℝ)) (div_le_of_le_mul₀ (by positivity) (by positivity) (hk.trans ?_)) (by field_simp; /-> ⊢ (↑q ^ 2 - 2 * ↑S) * 268435456 = ↑q ^ 2 * 268435456 - 16384 ^ 2 * 2 * ↑S -/ ring)
  --> ⊢ ↑K / 1099511627776 ≤ 16384 * (↑q * ↑q - 2 * ↑S) / ↑q ^ 3 * (↑w / 18014398509481984)
  rw [div_mul_eq_mul_div,le_div_iff₀ (by positivity)]
  --> ⊢ ↑K / 1099511627776 * ↑q ^ 3 ≤ 16384 * (↑q * ↑q - 2 * ↑S) * (↑w / 18014398509481984)
  linear_combination ((q*q-2*S:ℝ)*e+(K:ℝ)*u.le)/1099511627776
def VK (i j : ℕ) := Ker ‖sp (rP i)-sp (rP j)‖ (max (rG i) (rG j)) (rS i+rS j) (KV i j/(rW i+rW j))
lemma VK.sy {i j} (h : VK i j) : VK j i := by rwa [VK,norm_sub_rev,max_comm,add_comm,KV_c,add_comm (rW j)]
lemma pok_k {i j} (h : pok i j = 0) : VK i j := by
  have d a b : (df a b:ℝ) = ((a:ℝ)-b)^2 := by rcases le_total a b with l|l <;> simp [df,l] <;> ring
  have := ok_ker h (KV_le i j) (ρ := ‖sp (rP i)-sp (rP j)‖) (by rw [mul_pow,← r2_eq]; simp [r2,sp,rP,d,Fin.sum_univ_three,sum_range_succ]; /-> ⊢ ((↑(vp i 0) / 16384 - ↑(vp j 0) / 16384) ^ 2 + (↑(vp i 1) / 16384 - ↑(vp j 1) / 16384) ^ 2 + (↑(vp i 2) / 16384 - ↑(vp j 2) / 16384) ^ 2) * 16384 ^ 2 = (↑(vp i 0) - ↑(vp j 0)) ^ 2 + (↑(vp i 1) - ↑(vp j 1)) ^ 2 + (↑(vp i 2) - ↑(vp j 2)) ^ 2 -/ ring)
  --> this : Ker ‖sp (rP i) - sp (rP j)‖ (↑(max (vg i) (vg j)) / 16384) (↑(vS i + vS j) / 268435456) (KV i j / (↑(vw i + vw j) / 18014398509481984))
  unfold VK rG rS rW
  --> ⊢ Ker ‖sp (rP i) - sp (rP j)‖ (max (↑(vg i) / 16384) (↑(vg j) / 16384)) (↑(vS i) / 268435456 + ↑(vS j) / 268435456) (KV i j / (↑(vw i) / 18014398509481984 + ↑(vw j) / 18014398509481984))
  rw [max_div_div_right (by norm_num),← add_div,← add_div]; /-> ⊢ Ker ‖sp (rP i) - sp (rP j)‖ (max ↑(vg i) ↑(vg j) / 16384) ((↑(vS i) + ↑(vS j)) / 268435456) (KV i j / ((↑(vw i) + ↑(vw j)) / 18014398509481984)) -/ simpa only [Nat.cast_add,Nat.cast_max] using this
end
noncomputable section
open Finset Numerics
section
variable {f g : Space → ℝ} {v x : Space} {M N : ℕ → ℝ}
lemma it_s (h : Smo f) (v) (n) : Smo ((D v)^[n] f) := by
  induction n with
  --> ⊢ ContDiff ℝ (↑⊤) ((D v)^[0] f)
  | zero => exact h
  --> i : ContDiff ℝ (↑⊤) ((D v)^[n] f)  ⊢ ContDiff ℝ (↑⊤) ((D v)^[n + 1] f)
  | succ n i => rw [Function.iterate_succ_apply']; /-> ⊢ ContDiff ℝ (↑⊤) (D v ((D v)^[n] f)) -/ exact D_smo i
lemma it_l (h : Smo f) (n) : iteratedDeriv n (fun t : ℝ => f (x+t•v)) = fun t => (D v)^[n] f (x+t•v) := by
  induction n with
  --> ⊢ (iteratedDeriv 0 fun t => f (x + t • v)) = fun t => (D v)^[0] f (x + t • v)
  | zero => simp
  --> i : (iteratedDeriv n fun t => f (x + t • v)) = fun t => (D v)^[n] f (x + t • v)
  --> ⊢ (iteratedDeriv (n + 1) fun t => f (x + t • v)) = fun t => (D v)^[n + 1] f (x + t • v)
  | succ n i => rw [iteratedDeriv_succ,i,Function.iterate_succ_apply']; ext t; /-> t : ℝ  ⊢ deriv (fun t => (D v)^[n] f (x + t • v)) t = D v ((D v)^[n] f) (x + t • v) -/ exact (D_line (it_s h v n) x v t).deriv
lemma it_0 (h : Smo f) (n) : (D v)^[n] f x = iteratedDeriv n (fun t : ℝ => f (x+t•v)) 0 := by simp [it_l h]
lemma it_c (h : Smo f) (n : ℕ) : ContDiffAt ℝ n (fun t : ℝ => f (x+t•v)) 0 :=
  (contDiff_infty.1 (by fun_prop) n).contDiffAt
structure Mj (v x : Space) (f : Space → ℝ) (M : ℕ → ℝ) : Prop where
  s : Smo f
  b : ∀ n ≤ 4, |(D v)^[n] f x| ≤ M n
lemma Mj.add (a : Mj v x f M) (b : Mj v x g N) : Mj v x (fun x => f x+g x) (fun n => M n+N n) := ⟨a.s.add b.s,fun n h => by
  --> ⊢ |(D v)^[n] (fun x => f x + g x) x| ≤ M n + N n
  rw [it_0 (a.s.add b.s),iteratedDeriv_fun_add (it_c a.s n) (it_c b.s n),← it_0 a.s,← it_0 b.s]
  --> ⊢ |(D v)^[n] f x + (D v)^[n] g x| ≤ M n + N n
  exact (abs_add_le _ _).trans (add_le_add (a.b n h) (b.b n h))⟩
lemma Mj.mul (a : Mj v x f M) (b : Mj v x g N) : Mj v x (fun x => f x*g x) (fun n => ∑ r ∈ range (n+1), (n.choose r:ℝ)*M r*N (n-r)) := ⟨a.s.mul b.s,fun n h => by
  --> ⊢ |(D v)^[n] (fun x => f x * g x) x| ≤ ∑ r ∈ range (n + 1), ↑(n.choose r) * M r * N (n - r)
  rw [it_0 (a.s.mul b.s),iteratedDeriv_fun_mul (it_c a.s n) (it_c b.s n)]
  --> ⊢ |∑ i ∈ range (n + 1), ↑(n.choose i) * iteratedDeriv i (fun t => f (x + t • v)) 0 * iteratedDeriv (n - i) (fun t => g (x + t • v)) 0| ≤ …
  refine (abs_sum_le_sum_abs _ _).trans (sum_le_sum fun r hr => ?_)
  --> r : ℕ;  hr : r ∈ range (n + 1)
  --> ⊢ |↑(n.choose r) * iteratedDeriv r (fun t => f (x + t • v)) 0 * iteratedDeriv (n - r) (fun t => g (x + t • v)) 0| ≤ ↑(n.choose r) * M r * N (n - r)
  rw [← it_0 a.s,← it_0 b.s,abs_mul,abs_mul,Nat.abs_cast]
  --> ⊢ ↑(n.choose r) * |(D v)^[r] f x| * |(D v)^[n - r] g x| ≤ ↑(n.choose r) * M r * N (n - r)
  have p := a.b r (by simp at hr; omega); have := b.b (n-r) (by omega); have := (abs_nonneg _).trans p
  --> p : |(D v)^[r] f x| ≤ M r;  this✝ : |(D v)^[n - r] g x| ≤ N (n - r);  this : 0 ≤ M r
  gcongr⟩
lemma Mj.sa (a : Mj v x f M) (c : ℝ) : Mj v x (fun x => c*f x) (fun n => |c| *M n) := ⟨contDiff_const.mul a.s,fun n h => by
  --> ⊢ |(D v)^[n] (fun x => c * f x) x| ≤ |c| * M n
  rw [it_0 (contDiff_const.mul a.s),iteratedDeriv_const_mul_field,← it_0 a.s,abs_mul]; gcongr; /-> ⊢ |(D v)^[n] f x| ≤ M n -/ exact a.b n h⟩
lemma Mj.sm (a : Mj v x f M) (c : ℝ) (h : 0 ≤ c := by norm_num) : Mj v x (fun x => c*f x) (fun n => c*M n) := by simpa [abs_of_nonneg h] using a.sa c
lemma Mj.neg (a : Mj v x f M) : Mj v x (fun x => -f x) M := by simpa using a.sa (-1)
lemma Mj.sub (a : Mj v x f M) (b : Mj v x g N) : Mj v x (fun x => f x-g x) (fun n => M n+N n) := a.add b.neg
lemma Mj.con (v x) (c : ℝ) : Mj v x (fun _ => c) (fun n => if n = 0 then |c| else 0) := ⟨contDiff_const,fun n _ => by
  --> ⊢ |(D v)^[n] (fun x => c) x| ≤ if n = 0 then |c| else 0
  rw [it_0 contDiff_const,iteratedDeriv_const]; /-> ⊢ |if n = 0 then c else 0| ≤ if n = 0 then |c| else 0 -/ split_ifs <;> simp⟩
lemma Mj.sum {f : ℕ → Space → ℝ} {M : ℕ → ℕ → ℝ} (m) (h : ∀ j < m, Mj v x (f j) (M j)) : Mj v x (fun x => ∑ j ∈ range m, f j x) (fun n => ∑ j ∈ range m, M j n) := by
  induction m with
  --> h : ∀ j < 0, Mj v x (f j) (M j)
  --> ⊢ Mj v x (fun x => ∑ j ∈ range 0, f j x) fun n => ∑ j ∈ range 0, M j n
  | zero => simpa using Mj.con v x 0
  --> i : (∀ j < m, Mj v x (f j) (M j)) → Mj v x (fun x => ∑ j ∈ range m, f j x) fun n => ∑ j ∈ range m, M j n
  --> h : ∀ j < m + 1, Mj v x (f j) (M j)
  --> ⊢ Mj v x (fun x => ∑ j ∈ range (m + 1), f j x) fun n => ∑ j ∈ range (m + 1), M j n
  | succ m i => simp only [sum_range_succ]; /-> ⊢ Mj v x (fun x => ∑ j ∈ range m, f j x + f m x) fun n => ∑ j ∈ range m, M j n + M m n -/ exact (i fun j l => h j (by omega)).add (h m (by omega))
lemma jet (F : ℕ → Space → ℝ) (z : f = F 0) (h : ∀ n < 4, ∀ x, D v (fun x => F n x) x = F (n+1) x) (n) (l : n ≤ 4) : (D v)^[n] f = F n := by
  induction n with
  --> l : 0 ≤ 4  ⊢ (D v)^[0] f = F 0
  | zero => exact z
  --> i : n ≤ 4 → (D v)^[n] f = F n;  l : n + 1 ≤ 4  ⊢ (D v)^[n + 1] f = F (n + 1)
  | succ n i => rw [Function.iterate_succ_apply',i (by omega)]; /-> ⊢ D v (F n) = F (n + 1) -/ exact funext (h n l)
lemma Mj.exp (a : Mj v x f M) {c} (h : f x ≤ c) : Mj v x (fun x => Real.exp (f x)) (fun n => Real.exp c*bell n (M 1) (M 2) (M 3) (M 4)) := ⟨a.s.exp,fun n l => by
  --> ⊢ |(D v)^[n] (fun x => Real.exp (f x)) x| ≤ Real.exp c * bell n (M 1) (M 2) (M 3) (M 4)
  have s := a.s
  --> s : ContDiff ℝ (↑⊤) f
  rw [jet (fun n x => Real.exp (f x)*bell n (D v f x) (D v (D v f) x) (D v (D v (D v f)) x) (D v (D v (D v (D v f))) x)) (by simp [bell]) (by
    --> ⊢ ∀ n < 4, ∀ (x : Space), D v (fun x => Real.exp (f x) * bell n (D v f x) (D v (D v f) x) (D v (D v (D v f)) x) (D v (D v (D v (D v f))) x)) x = Real.exp (f x) * bell (n + 1) (D v f x) (D v (D v f) x) (D v (D v (D v f)) x) (D v (D v (D v (D v f))) x)
    intro n l x; interval_cases n <;> simp (disch := fun_prop) only [bell,Nat.reduceAdd,Nat.reduceEqDiff,↓reduceIte,D_mul,D_add,D_exp,D_const] <;> ring) n l]
  --> ⊢ |(fun x => Real.exp (f x) * bell n (D v f x) (D v (D v f) x) (D v (D v (D v f)) x) (D v (D v (D v (D v f))) x)) x| ≤ …
  rw [abs_mul,Real.abs_exp]; gcongr
  --> ⊢ |…| ≤ bell n (M 1) (M 2) (M 3) (M 4)
  have A {a b c d : ℝ} (p : |a| ≤ c) (q : |b| ≤ d) : |a+b| ≤ c+d := (abs_add_le _ _).trans (add_le_add p q)
  have B {a b c d : ℝ} (p : |a| ≤ c) (q : |b| ≤ d) : |a*b| ≤ c*d := norm_mul_le_of_le (a₁ := a) p q
  interval_cases n <;> simp only [bell,Nat.reduceEqDiff,↓reduceIte]
  repeat' with_reducible first | apply A | apply B
  --> l : 0 ≤ 4  ⊢ |1| ≤ 1
  all_goals first | (norm_num; done) | exact a.b 1 (by omega) | exact a.b 2 (by omega) | exact a.b 3 (by omega) | exact a.b 4 (by omega)⟩
end
def dk (k : ℕ) : Space := WithLp.toLp 2 fun j => if k = j.1 then 1 else 0
lemma dk_e (k : Fin 3) : dk k = ee k := by ext j; /-> j : Fin 3  ⊢ (dk ↑k).ofLp j = (ee k).ofLp j -/ simp [dk,ee,Fin.ext_iff,eq_comm]
lemma mj_pl {a B} (h : 0 < a) (c x k) (hb : pl a c x ≤ B) : Mj (ee k) x (pl a c) (fun n => n.factorial*B^(n+1)) := ⟨pl_s h c,fun n l => by
  --> ⊢ |(D (ee k))^[n] (pl a c) x| ≤ ↑n.factorial * B ^ (n + 1)
  have s := pl_s h c
  --> s : ContDiff ℝ (↑⊤) (pl a c)
  obtain ⟨u,hu⟩ : ∃ u : Space → ℝ, u = fun x => (c k-x k)*pl a c x := ⟨_,rfl⟩
  have us : Smo u := by rw [hu]; /-> ⊢ ContDiff ℝ ↑⊤ fun x => (c.ofLp k - x.ofLp k) * pl a c x -/ fun_prop
  have du x : D (ee k) u x = pl a c x*(u x^2-1) := by
    subst hu; simp (disch := fun_prop) only [D_mul,D_sub,D_const,D_co,D_pl h]; simp [ee]; /-> us : ContDiff ℝ ↑⊤ fun x => (c.ofLp k - x.ofLp k) * pl a c x  ⊢ -pl a c x + (c.ofLp k - x.ofLp k) * ((c.ofLp k - x.ofLp k) * pl a c x ^ 3) = pl a c x * (((c.ofLp k - x.ofLp k) * pl a c x) ^ 2 - 1) -/ ring
  have db (n : ℕ) x : D (ee k) (fun x => pl a c x^(n+1)) x = (n+1)*u x*pl a c x^(n+2) := by
    rw [D_comp s (hasDerivAt_pow (n+1) _),D_pl h,hu]; simp; /-> ⊢ (↑n + 1) * pl a c x ^ n * ((c.ofLp k - x.ofLp k) * pl a c x ^ 3) = (↑n + 1) * ((c.ofLp k - x.ofLp k) * pl a c x) * pl a c x ^ (n + 2) -/ ring
  let Q (n : ℕ) (u : ℝ) : ℝ := if n = 0 then 1 else if n = 1 then u else if n = 2 then 3*u^2-1 else if n = 3 then u*(15*u^2-9) else u^2*(105*u^2-90)+9
  rw [jet (fun n x => Q n (u x)*pl a c x^(n+1)) (by simp [Q]) (by
    --> ⊢ ∀ n < 4, ∀ (x : Space), D (ee k) (fun x => Q n (u x) * pl a c x ^ (n + 1)) x = Q (n + 1) (u x) * pl a c x ^ (n + 1 + 1)
    intro n l x
    --> hb : pl a c x✝ ≤ B;  l✝ : n✝ ≤ 4;  l : n < 4
    rw [D_mul (by unfold Q; split_ifs <;> fun_prop) (by fun_prop),db]
    --> ⊢ D (ee k) (fun x => Q n (u x)) x * pl a c x ^ (n + 1) + Q n (u x) * ((↑n + 1) * u x * pl a c x ^ (n + 2)) = …
    interval_cases n <;> simp (disch := fun_prop) only [Q,Nat.reduceAdd,Nat.reduceEqDiff,↓reduceIte,D_mul,D_add,D_sub,D_sq,D_const,du] <;> push_cast <;> ring) n l]
  --> ⊢ |(fun x => Q n (u x) * pl a c x ^ (n + 1)) x| ≤ ↑n.factorial * B ^ (n + 1)
  have p := pl_pos h c x
  --> p : 0 < pl a c x
  have u2 : u x^2 ≤ 1 := by
    have : (x k-c k)^2 ≤ r2 c x := single_le_sum (f := fun k => (x k-c k)^2) (fun _ _ => sq_nonneg _) (mem_univ k)
    rw [← pl_sq h c x,hu,mul_pow,mul_comm]; gcongr; /-> ⊢ (c.ofLp k - x.ofLp k) ^ 2 ≤ r2 c x + a ^ 2 -/ nlinarith
  rw [abs_mul,abs_pow,abs_of_pos p]; gcongr
  --> ⊢ |Q n (u x)| ≤ ↑n.factorial
  generalize u x = t at u2
  --> t : ℝ;  u2 : t ^ 2 ≤ 1  ⊢ |Q n t| ≤ ↑n.factorial
  obtain ⟨t0,t1⟩ := abs_le.1 ((sq_le_one_iff_abs_le_one t).1 u2)
  --> t0 : -1 ≤ t;  t1 : t ≤ 1
  have := mul_nonneg (sub_nonneg.2 t0) (sq_nonneg (t-1/2)); have := mul_nonneg (sub_nonneg.2 t1) (sq_nonneg (t+1/2))
  --> this✝ : 0 ≤ (t - -1) * (t - 1 / 2) ^ 2;  this : 0 ≤ (1 - t) * (t + 1 / 2) ^ 2
  have := mul_nonneg (sub_nonneg.2 u2) (sq_nonneg t)
  --> this : 0 ≤ (1 - t ^ 2) * t ^ 2
  rw [abs_le]; /-> ⊢ -↑n.factorial ≤ Q n t ∧ Q n t ≤ ↑n.factorial -/ constructor <;> interval_cases n <;> simp only [Q,Nat.reduceEqDiff,↓reduceIte,Nat.factorial] <;> push_cast <;> linarith [sq_nonneg t,sq_nonneg (t^2-3/7)]⟩
lemma roll (n : ℕ) : ∀ (F : ℕ → ℝ → ℝ) (z : Fin (n+1) → ℝ), (∀ m < n, ∀ t, HasDerivAt (F m) (F (m+1) t) t) → StrictMono z → (∀ i, z i ∈ Set.Icc 0 1 ∧ F 0 (z i) = 0) → ∃ t ∈ Set.Icc 0 1, F n t = 0 := by
  induction n with
  --> ⊢ ∀ (F : ℕ → ℝ → ℝ) (z : Fin (0 + 1) → ℝ), (∀ m < 0, …) → StrictMono z → (∀ (i : Fin (0 + 1)), z i ∈ Set.Icc 0 1 ∧ F 0 (z i) = 0) → ∃ t ∈ Set.Icc 0 1, F 0 t = 0
  | zero => exact fun F z _ _ h => ⟨_,h 0⟩
  | succ n ih =>
    --> ih : ∀ (F : ℕ → ℝ → ℝ) (z : Fin (n + 1) → ℝ), (∀ m < n, ∀ (t : ℝ), HasDerivAt (F m) (F (m + 1) t) t) → StrictMono z → (∀ (i : Fin (n + 1)), z i ∈ Set.Icc 0 1 ∧ F 0 (z i) = 0) → ∃ t ∈ Set.Icc 0 1, F n t = 0
    --> ⊢ ∀ (F : ℕ → ℝ → ℝ) (z : Fin (n + 1 + 1) → ℝ), (∀ m < n + 1, …) → StrictMono z → (∀ (i : Fin (n + 1 + 1)), z i ∈ Set.Icc 0 1 ∧ F 0 (z i) = 0) → ∃ t ∈ Set.Icc 0 1, F (n + 1) t = 0
    intro F z d m h
    --> F : ℕ → ℝ → ℝ;  z : Fin (n + 1 + 1) → ℝ;  d : ∀ m < n + 1, ∀ (t : ℝ), HasDerivAt (F m) (F (m + 1) t) t
    --> m : StrictMono z;  h : ∀ (i : Fin (n + 1 + 1)), z i ∈ Set.Icc 0 1 ∧ F 0 (z i) = 0
    have d0 := d 0 (by omega)
    --> d0 : ∀ (t : ℝ), HasDerivAt (F 0) (F (0 + 1) t) t
    choose y a b using fun i : Fin (n+1) => exists_hasDerivAt_eq_zero (m (Fin.castSucc_lt_succ (i := i))) (fun t _ => (d0 t).continuousAt.continuousWithinAt) ((h _).2.trans (h _).2.symm) (fun t _ => d0 t)
    --> y : Fin (n + 1) → ℝ;  a : ∀ (i : Fin (n + 1)), y i ∈ Set.Ioo (z i.castSucc) (z i.succ)
    --> b : ∀ (i : Fin (n + 1)), F (0 + 1) (y i) = 0
    exact ih (fun m => F (m+1)) y (fun m l => d _ (by omega)) (fun i j l => (a i).2.trans ((m.monotone (Fin.succ_le_castSucc_iff.2 l)).trans_lt (a j).1)) fun i => ⟨⟨(h _).1.1.trans (a i).1.le,(a i).2.le.trans (h _).1.2⟩,b i⟩
def Lg (v : ℕ → ℝ) (t : ℝ) := (1-3*t)*(2-3*t)*(1-t)/2*v 0+9*t*(2-3*t)*(1-t)/2*v 1+9*t*(3*t-1)*(1-t)/2*v 2+t*(3*t-1)*(3*t-2)/2*v 3
abbrev UI := Set.Icc (0:ℝ) 1
def Ap (f : ℝ → ℝ) (e : ℝ) := ∀ t ∈ UI, |f t-Lg (fun a => f (a/3)) t| ≤ e
open Polynomial in
lemma interp (F : ℕ → ℝ → ℝ) (d : ∀ m t, HasDerivAt (F m) (F (m+1) t) t) {M} (b : ∀ t ∈ UI, |F 4 t| ≤ M) : Ap (F 0) (M/1944) := by
  intro t ht
  --> t : ℝ;  ht : t ∈ UI  ⊢ |F 0 t - Lg (fun a => F 0 (↑a / 3)) t| ≤ M / 1944
  have M0 := (abs_nonneg _).trans (b t ht)
  --> M0 : 0 ≤ M
  by_cases e : t = 0 ∨ t = 1/3 ∨ t = 2/3 ∨ t = 1
  --> e : t = 0 ∨ t = 1 / 3 ∨ t = 2 / 3 ∨ t = 1
  · rcases e with e|e|e|e <;> norm_num [e,Lg] <;> positivity
  --> e : ¬(t = 0 ∨ t = 1 / 3 ∨ t = 2 / 3 ∨ t = 1)
  have w : t*(t-1/3)*(t-2/3)*(t-1) ≠ 0 := by simpa only [Ne,mul_eq_zero,sub_eq_zero,or_assoc] using e
  obtain ⟨K,hK⟩ : ∃ K, F 0 t-Lg (fun a => F 0 (a/3)) t = K*(t*(t-1/3)*(t-2/3)*(t-1)) := ⟨_,(div_mul_cancel₀ _ w).symm⟩
  let p : ℝ[X] := monomial 0 (F 0 0)+monomial 1 (-11/2*F 0 0+9*F 0 (1/3)-9/2*F 0 (2/3)+F 0 1-2/9*K)+monomial 2 (9*F 0 0-45/2*F 0 (1/3)+18*F 0 (2/3)-9/2*F 0 1+11/9*K)+monomial 3 (9/2*(F 0 1-F 0 0+3*F 0 (1/3)-3*F 0 (2/3))-2*K)+monomial 4 K
  have c : ({t,0,1/3,2/3,1} : Finset ℝ).card = 5 := by rw [card_insert_of_notMem (by simpa using e)]; /-> ⊢ #{0, 1 / 3, 2 / 3, 1} + 1 = 5 -/ norm_num
  obtain ⟨s,hs,z⟩ := roll 4 (fun n s => F n s-(derivative^[n] p).eval s) (orderEmbOfFin _ c) (fun m _ s => by rw [Function.iterate_succ_apply']; exact (d m s).sub (Polynomial.hasDerivAt _ s)) (OrderEmbedding.strictMono _) (fun i => by
    --> i : Fin (4 + 1)
    --> ⊢ ({t, 0, 1 / 3, 2 / 3, 1}.orderEmbOfFin c) i ∈ Set.Icc 0 1 ∧ F 0 (({t, 0, 1 / 3, 2 / 3, 1}.orderEmbOfFin c) i) - eval (({t, 0, 1 / 3, 2 / 3, 1}.orderEmbOfFin c) i) ((⇑derivative)^[0] p) = 0
    have := orderEmbOfFin_mem _ c i
    --> this : ({t, 0, 1 / 3, 2 / 3, 1}.orderEmbOfFin c) i ∈ {t, 0, 1 / 3, 2 / 3, 1}
    generalize orderEmbOfFin _ c i = s at this
    --> s : ℝ;  this : s ∈ {t, 0, 1 / 3, 2 / 3, 1}
    --> ⊢ s ∈ Set.Icc 0 1 ∧ F 0 s - eval s ((⇑derivative)^[0] p) = 0
    simp only [mem_insert,mem_singleton] at this
    --> this : s = t ∨ s = 0 ∨ s = 1 / 3 ∨ s = 2 / 3 ∨ s = 1
    norm_num [Lg] at hK
    --> hK : F 0 t - ((1 - 3 * t) * (2 - 3 * t) * (1 - t) / 2 * F 0 0 + 9 * t * (2 - 3 * t) * (1 - t) / 2 * F 0 (1 / 3) + 9 * t * (3 * t - 1) * (1 - t) / 2 * F 0 (2 / 3) + t * (3 * t - 1) * (3 * t - 2) / 2 * F 0 1) = …
    simp only [Function.iterate_zero,id,p,eval_add,eval_monomial]
    --> ⊢ s ∈ Set.Icc 0 1 ∧ F 0 s - (F 0 0 * s ^ 0 + (-11 / 2 * F 0 0 + 9 * F 0 (1 / 3) - 9 / 2 * F 0 (2 / 3) + F 0 1 - 2 / 9 * K) * s ^ 1 + (9 * F 0 0 - 45 / 2 * F 0 (1 / 3) + 18 * F 0 (2 / 3) - 9 / 2 * F 0 1 + 11 / 9 * K) * s ^ 2 + (9 / 2 * (F 0 1 - F 0 0 + 3 * F 0 (1 / 3) - 3 * F 0 (2 / 3)) - 2 * K) * s ^ 3 + K * s ^ 4) = 0
    rcases this with e|e|e|e|e <;> rw [e]
    --> e : s = t
    --> ⊢ t ∈ Set.Icc 0 1 ∧ F 0 t - (F 0 0 * t ^ 0 + … * t ^ 1 + … * t ^ 2 + … * t ^ 3 + K * t ^ 4) = 0
    · exact ⟨ht,by linarith⟩
    --> e : s = 0
    --> ⊢ 0 ∈ Set.Icc 0 1 ∧ F 0 0 - (F 0 0 * 0 ^ 0 + … * 0 ^ 1 + … * 0 ^ 2 + … * 0 ^ 3 + K * 0 ^ 4) = 0
    all_goals exact ⟨by norm_num,by ring⟩)
  --> s : ℝ;  hs : s ∈ Set.Icc 0 1;  z : F 4 s - eval s ((⇑derivative)^[4] p) = 0
  simp only [p,Function.iterate_succ_apply,Function.iterate_zero,id,derivative_add,derivative_monomial,eval_add,eval_monomial] at z
  norm_num at z
  --> z : F 4 s - K * 4 * 3 * 2 = 0
  have k : |K| ≤ M/24 := by have := abs_le.1 (b s hs); rw [abs_le]; /-> this : -M ≤ F 4 s ∧ F 4 s ≤ M  ⊢ -(M / 24) ≤ K ∧ K ≤ M / 24 -/ constructor <;> linarith
  have : |t*(t-1/3)*(t-2/3)*(t-1)| ≤ 1/81 := by
    rw [abs_le]; /-> ⊢ -(1 / 81) ≤ t * (t - 1 / 3) * (t - 2 / 3) * (t - 1) ∧ t * (t - 1 / 3) * (t - 2 / 3) * (t - 1) ≤ 1 / 81 -/ constructor <;> linarith [sq_nonneg (t*(1-t)-1/9),sq_nonneg (t-1/2),mul_nonneg (mul_nonneg ht.1 (sub_nonneg.2 ht.2)) (sq_nonneg (t-1/2))]
  rw [hK,abs_mul]; grw [k,this]; /-> ⊢ M / 24 * (1 / 81) ≤ M / 1944 -/ linarith
lemma n_ui {a : ℕ} (h : a < 4) : (a/3:ℝ) ∈ UI := by interval_cases a <;> norm_num
lemma Ap.st {f e e' t} {v : ℕ → ℝ} (h : Ap f e) (ht : t ∈ UI) (k : ∀ a : ℕ, a < 4 → |f (a/3)-v a| ≤ e') : |f t-Lg v t| ≤ e+5/3*e' := by
  refine (abs_sub_le _ _ _).trans (add_le_add (h t ht) ?_)
  --> ⊢ |Lg (fun a => f (↑a / 3)) t - Lg v t| ≤ 5 / 3 * e'
  have e0 := (abs_nonneg _).trans (k 0 (by omega))
  --> e0 : 0 ≤ e'
  rw [show Lg (fun a => f (a/3)) t-Lg v t = Lg (fun a => f (a/3)-v a) t by unfold Lg; ring,Lg]
  --> ⊢ |(1 - 3 * t) * (2 - 3 * t) * (1 - t) / 2 * (f (↑0 / 3) - v 0) + 9 * t * (2 - 3 * t) * (1 - t) / 2 * (f (↑1 / 3) - v 1) + 9 * t * (3 * t - 1) * (1 - t) / 2 * (f (↑2 / 3) - v 2) + t * (3 * t - 1) * (3 * t - 2) / 2 * (f (↑3 / 3) - v 3)| ≤ 5 / 3 * e'
  grw [abs_add_le,abs_add_le,abs_add_le]; simp only [abs_mul]
  --> ⊢ |…| * |f (↑0 / 3) - v 0| + |9 * t * (2 - 3 * t) * (1 - t) / 2| * |f (↑1 / 3) - v 1| + |9 * t * (3 * t - 1) * (1 - t) / 2| * |f (↑2 / 3) - v 2| + |t * (3 * t - 1) * (3 * t - 2) / 2| * |f (↑3 / 3) - v 3| ≤ 5 / 3 * e'
  grw [k 0 (by omega),k 1 (by omega),k 2 (by omega),k 3 (by omega)]
  --> ⊢ … * e' + |9 * t * (2 - 3 * t) * (1 - t) / 2| * e' + |9 * t * (3 * t - 1) * (1 - t) / 2| * e' + |t * (3 * t - 1) * (3 * t - 2) / 2| * e' ≤ 5 / 3 * e'
  simp only [← add_mul]; gcongr
  --> ⊢ … + |9 * t * (2 - 3 * t) * (1 - t) / 2| + |9 * t * (3 * t - 1) * (1 - t) / 2| + |t * (3 * t - 1) * (3 * t - 2) / 2| ≤ 5 / 3
  have a := ht.1; have b := sub_nonneg.2 ht.2
  --> a : 0 ≤ t;  b : 0 ≤ 1 - t
  have p c := mul_nonneg a (sq_nonneg (t-c)); have q c := mul_nonneg b (sq_nonneg (t-c))
  --> p : ∀ (c : ℝ), 0 ≤ t * (t - c) ^ 2;  q : ∀ (c : ℝ), 0 ≤ (1 - t) * (t - c) ^ 2
  have A (x : ℝ) : |x| = if 0 ≤ x then x else -x := by grind
  simp only [A]; split_ifs <;> linarith [p 0,p 1,q 0,q 1,p (3/20),q (3/20),p (17/20),q (17/20),p (1/2),q (1/2),p (1/3),q (1/3),p (2/3),q (2/3),p (1/4),q (1/4),p (3/4),q (3/4)]
lemma Ap.af {f g : ℝ → ℝ} {e} (h : Ap f e) (k : ∀ t, g t = g 0+t*(g 1-g 0)) : Ap (fun t => f t+g t) e := by
  intro t ht; refine le_of_eq_of_le (congrArg _ ?_) (h t ht)
  --> t : ℝ;  ht : t ∈ UI
  --> ⊢ (fun t => f t + g t) t - Lg (fun a => (fun t => f t + g t) (↑a / 3)) t = f t - Lg (fun a => f (↑a / 3)) t
  generalize g 0 = a at k; generalize g 1 = b at k
  --> a b : ℝ;  k : ∀ (t : ℝ), g t = a + t * (b - a)
  simp only [Lg,k]; push_cast; ring
lemma Lg_b {v : ℕ → ℝ} {e t} (ht : t ∈ UI) (h : ∀ j < 4, e ≤ bern j (v 0) (v 1) (v 2) (v 3)) : e ≤ Lg v t := by
  have p j l := mul_nonneg (mul_nonneg (pow_nonneg ht.1 j) (pow_nonneg (sub_nonneg.2 ht.2) (3-j))) (sub_nonneg.2 (h j l))
  --> p : ∀ j < 4, 0 ≤ t ^ j * (1 - t) ^ (3 - j) * (bern j (v 0) (v 1) (v 2) (v 3) - e)
  have a := p 0 (by omega); have b := p 1 (by omega); have c := p 2 (by omega); have d := p 3 (by omega)
  --> a : 0 ≤ t ^ 0 * (1 - t) ^ (3 - 0) * (bern 0 (v 0) (v 1) (v 2) (v 3) - e)
  --> b : 0 ≤ t ^ 1 * (1 - t) ^ (3 - 1) * (bern 1 (v 0) (v 1) (v 2) (v 3) - e)
  --> c : 0 ≤ t ^ 2 * (1 - t) ^ (3 - 2) * (bern 2 (v 0) (v 1) (v 2) (v 3) - e)
  --> d : 0 ≤ t ^ 3 * (1 - t) ^ (3 - 3) * (bern 3 (v 0) (v 1) (v 2) (v 3) - e)
  norm_num [bern] at a b c d; unfold Lg; /-> a : 0 ≤ (1 - t) ^ 3 * (v 0 - e);  b : 0 ≤ t * (1 - t) ^ 2 * ((18 * v 1 - 5 * v 0 - 9 * v 2 + 2 * v 3) / 6 - e);  c : 0 ≤ t ^ 2 * (1 - t) * ((18 * v 2 - 5 * v 3 - 9 * v 1 + 2 * v 0) / 6 - e);  d : 0 ≤ t ^ 3 * (v 3 - e)  ⊢ e ≤ (1 - 3 * t) * (2 - 3 * t) * (1 - t) / 2 * v 0 + 9 * t * (2 - 3 * t) * (1 - t) / 2 * v 1 + 9 * t * (3 * t - 1) * (1 - t) / 2 * v 2 + t * (3 * t - 1) * (3 * t - 2) / 2 * v 3 -/ linarith
lemma Lg_c (j a b c d t) : bern j (Lg a t) (Lg b t) (Lg c t) (Lg d t) = Lg (fun i => bern j (a i) (b i) (c i) (d i)) t := by
  unfold bern Lg; split_ifs <;> ring
lemma ap_l {f M v} {h : ℝ} {p : ℝ → Space} (e : ∀ t, p t = p 0+(h*t)•v) (m : ∀ t ∈ UI, Mj v (p t) f M) : Ap (fun t => f (p t)) (h^4*M 4/1944) := by
  have s := (m 0 (by simp)).s
  --> s : ContDiff ℝ (↑⊤) f
  have := interp (fun n t => h^n*(D v)^[n] f (p 0+(h*t)•v)) (fun n t => by
    --> n : ℕ;  t : ℝ
    --> ⊢ HasDerivAt (fun t => h ^ n * (D v)^[n] f (p 0 + (h * t) • v)) (h ^ (n + 1) * (D v)^[n + 1] f (p 0 + (h * t) • v)) t
    exact (((D_line (it_s s v n) (p 0) v (h*t)).comp t ((hasDerivAt_id' t).const_mul h)).const_mul (h^n)).congr_deriv (by rw [Function.iterate_succ_apply']; ring)) (M := h^4*M 4) (fun t ht => by
    --> t : ℝ;  ht : t ∈ UI  ⊢ |h ^ 4 * (D v)^[4] f (p 0 + (h * t) • v)| ≤ h ^ 4 * M 4
    rw [← e,abs_mul,abs_of_nonneg (by positivity)]; gcongr; /-> ⊢ |(D v)^[4] f (p t)| ≤ M 4 -/ exact (m t ht).b 4 le_rfl)
  --> this : Ap (fun t => h ^ 0 * (D v)^[0] f (p 0 + (h * t) • v)) (h ^ 4 * M 4 / 1944)
  simpa [← e] using this
def g1 (u k n : ℕ) (t : ℝ) := herm n (-2*ta u*(t-cen u k)) (-2*ta u)*Real.exp (-ta u*(t-cen u k)^2)
@[fun_prop] lemma g1_s (u k n) : Smo (g1 u k n) := by unfold g1 herm; split_ifs <;> fun_prop
lemma g1_d (u k) {n} (l : n < 6) (j : Fin 3) (v x : Space) : D v (fun x : Space => g1 u k n (x j)) x = v j*g1 u k (n+1) (x j) := by
  interval_cases n <;> simp (maxDischargeDepth := 5) (disch := fun_prop) only [g1,herm,Nat.reduceAdd,Nat.reduceEqDiff,↓reduceIte,D_mul,D_add,D_sub,D_sq,D_exp,D_const,D_co] <;> ring
def GG (q a b c : ℕ) (x : Space) := ∑ t ∈ range (cnt q), tc (off q+t)*g1 (off q+t) 0 a (x 0)*g1 (off q+t) 1 b (x 1)*g1 (off q+t) 2 c (x 2)
@[fun_prop] lemma GG_s (q a b c) : Smo (GG q a b c) := by unfold GG; /-> ⊢ ContDiff ℝ ↑⊤ fun x => ∑ t ∈ range (cnt q), tc (off q + t) * g1 (off q + t) 0 a (x.ofLp 0) * g1 (off q + t) 1 b (x.ofLp 1) * g1 (off q + t) 2 c (x.ofLp 2) -/ fun_prop
lemma GG_d (q) {a b c} (l : a+b+c < 6) (v x : Space) : D v (GG q a b c) x = v 0*GG q (a+1) b c x+v 1*GG q a (b+1) c x+v 2*GG q a b (c+1) x := by
  unfold GG; rw [D_sum (by intro i; fun_prop)]; simp only [mul_sum,← sum_add_distrib]; refine sum_congr rfl fun t _ => ?_
  --> t : ℕ;  x✝ : t ∈ range (cnt q)  ⊢ (long)
  simp (disch := fun_prop) only [D_mul,D_const]; simp (disch := omega) only [g1_d]; ring
def Gd (q k n : ℕ) := GG q (dl k 0 n) (dl k 1 n) (dl k 2 n)
lemma GG_i (q) {a b c k} (l : a+b+c ≤ 2) (hk : k < 3) (n) (h : n ≤ 4) : (D (dk k))^[n] (GG q a b c) = GG q (a+dl k 0 n) (b+dl k 1 n) (c+dl k 2 n) := by
  refine jet (fun n => GG q (a+dl k 0 n) (b+dl k 1 n) (c+dl k 2 n)) (by simp [dl]) (fun n h x => ?_) n h
  --> h✝ : n✝ ≤ 4;  h : n < 4;  x : Space
  --> ⊢ D (dk k) (fun x => GG q (a + dl k 0 n) (b + dl k 1 n) (c + dl k 2 n) x) x = GG q (a + dl k 0 (n + 1)) (b + dl k 1 (n + 1)) (c + dl k 2 (n + 1)) x
  interval_cases k <;> rw [GG_d _ (by simp [dl]; omega)] <;> simp [dk,dl,add_assoc]
def In (i : ℕ) (x : Space) := ∀ k : Fin 3, |x k-mid i k| ≤ hh i 0
lemma In.lo {i x} (h : In i x) (k : Fin 3) (c : ℝ) : max (|mid i k-c|-hh i 0) 0^2 ≤ (x k-c)^2 := by
  rw [← sq_abs (x k-c)]; gcongr; /-> ⊢ max (|mid i ↑k - c| - hh i 0) 0 ≤ |x.ofLp k - c| -/ exact max_le (by linarith [h k,abs_sub_le (mid i k) (x k) c,abs_sub_comm (mid i k) (x k)]) (abs_nonneg _)
lemma In.g {i x} (h : In i x) {u} (p : 0 < ta u) (k : Fin 3) (n) : |g1 u k n (x k)| ≤ gb i u k n := by
  have A {a b c d : ℝ} (p : |a| ≤ c) (q : |b| ≤ d) : |a+b| ≤ c+d := (abs_add_le _ _).trans (add_le_add p q)
  have B {a b c d : ℝ} (p : |a| ≤ c) (q : |b| ≤ d) : |a*b| ≤ c*d := norm_mul_le_of_le (a₁ := a) p q
  refine B ?_ ?_
  --> ⊢ |herm n (-2 * ta u * (x.ofLp k - cen u ↑k)) (-2 * ta u)| ≤ herm n (ub i u ↑k) |bb i u|
  · have a : |-2*ta u*(x k-cen u k)| ≤ ub i u k := B (by grind) (by linarith [h k,abs_sub_le (x k) (mid i k) (cen u k)])
    have b : |-2*ta u| ≤ |bb i u| := le_rfl
    generalize -2*ta u*(x k-cen u k) = s at a; generalize -2*ta u = t at b
    --> s : ℝ;  a : |s| ≤ ub i u ↑k;  t : ℝ;  b : |t| ≤ |bb i u|
    --> ⊢ |herm n s t| ≤ herm n (ub i u ↑k) |bb i u|
    unfold herm; split_ifs
    repeat' with_reducible first | assumption | apply A | apply B
    --> h✝ : n = 0  ⊢ |1| ≤ 1
    all_goals norm_num
  --> ⊢ |Real.exp (-ta u * (x.ofLp k - cen u ↑k) ^ 2)| ≤ eb i u ↑k
  · rw [Real.abs_exp,eb,Real.exp_le_exp]; /-> ⊢ -ta u * (x.ofLp k - cen u ↑k) ^ 2 ≤ -ta u * max (|mid i ↑k - cen u ↑k| - hh i 0) 0 ^ 2 -/ nlinarith [h.lo k (cen u k)]
lemma In.mv {i x} (h : In i x) {q a b c A B C} (l : a+b+c < 6) (H : ∀ y, In i y → |GG q (a+1) b c y| ≤ A ∧ |GG q a (b+1) c y| ≤ B ∧ |GG q a b (c+1) y| ≤ C) : |GG q a b c x-cv i q a b c| ≤ hh i 0*(A+B+C) := by
  let m : Space := WithLp.toLp 2 fun k => mid i k
  have h' k : |(x-m) k| ≤ hh i 0 := h k
  have h0 := (abs_nonneg _).trans (h 0)
  --> h0 : 0 ≤ hh i 0
  have := norm_image_sub_le_of_norm_deriv_le_segment_01' (C := hh i 0*(A+B+C)) (fun t _ => (D_line (GG_s q a b c) m (x-m) t).hasDerivWithinAt) (fun t ht => by
    --> t : ℝ;  ht : t ∈ Set.Ico 0 1  ⊢ ‖D (x - m) (GG q a b c) (m + t • (x - m))‖ ≤ hh i 0 * (A + B + C)
    obtain ⟨p,q,r⟩ := H (m+t•(x-m)) fun k => by
      --> k : Fin 3  ⊢ |(m + t • (x - m)).ofLp k - mid i ↑k| ≤ hh i 0
      show |mid i k+t*(x-m) k-mid i k| ≤ _
      --> ⊢ |mid i ↑k + t * (x - m).ofLp k - mid i ↑k| ≤ hh i 0
      rw [add_sub_cancel_left,abs_mul,abs_of_nonneg ht.1]; /-> ⊢ t * |(x - m).ofLp k| ≤ hh i 0 -/ exact (mul_le_of_le_one_left (abs_nonneg _) ht.2.le).trans (h' k)
    --> H : ∀ (y : Space), In i y → |GG q✝ (a + 1) b c y| ≤ A ∧ |GG q✝ a (b + 1) c y| ≤ B ∧ |GG q✝ a b (c + 1) y| ≤ C
    --> p : |GG q✝ (a + 1) b c (m + t • (x - m))| ≤ A;  q : |GG q✝ a (b + 1) c (m + t • (x - m))| ≤ B
    --> r : |GG q✝ a b (c + 1) (m + t • (x - m))| ≤ C
    --> ⊢ ‖D (x - m) (GG q✝ a b c) (m + t • (x - m))‖ ≤ hh i 0 * (A + B + C)
    rw [GG_d _ l,Real.norm_eq_abs]; grw [abs_add_le,abs_add_le]; simp only [abs_mul]; grw [h' 0,h' 1,h' 2,p,q,r]; /-> ⊢ hh i 0 * A + hh i 0 * B + hh i 0 * C ≤ hh i 0 * (A + B + C) -/ linarith)
  --> this : ‖GG q a b c (m + 1 • (x - m)) - GG q a b c (m + 0 • (x - m))‖ ≤ hh i 0 * (A + B + C)
  rw [show cv i q a b c = GG q a b c m from rfl]; /-> ⊢ |GG q a b c x - GG q a b c m| ≤ hh i 0 * (A + B + C) -/ simpa using this
def TP := ∀ q < 11, ∀ t < cnt q, 0 < ta (off q+t)
def JJ (m v : Space) (f : Space → ℝ) : ℕ → ℝ
  | 0 => f (m+v)
  | j+1 => (j+1)*∫ t in (0:ℝ)..1, (1-t)^j*f (m+t•v)
lemma JJ_p (m v) {f} (s : Smo f) (c : Continuous (D v f)) (j) : JJ m v f j = f m+∫ t in (0:ℝ)..1, (1-t)^j*D v f (m+t•v) := by
  have := s.continuous
  --> this : Continuous f
  have h := intervalIntegral.integral_mul_deriv_eq_deriv_mul (a := 0) (b := 1) (u := fun t : ℝ => (1-t)^j) (u' := fun t => j*(1-t)^(j-1)*(-1)) (fun t _ => ((hasDerivAt_id' t).const_sub 1).fun_pow j) (fun t _ => D_line s m v t) (Continuous.intervalIntegrable (by fun_prop) _ _) (Continuous.intervalIntegrable (c.comp (by fun_prop)) _ _)
  --> h : ∫ (x : ℝ) in 0..1, (1 - x) ^ j * D v f (m + x • v) = (1 - 1) ^ j * f (m + 1 • v) - (1 - 0) ^ j * f (m + 0 • v) - ∫ (x : ℝ) in 0..1, ↑j * (1 - x) ^ (j - 1) * -1 * f (m + x • v)
  rw [h]; /-> ⊢ JJ m v f j = f m + ((1 - 1) ^ j * f (m + 1 • v) - (1 - 0) ^ j * f (m + 0 • v) - ∫ (x : ℝ) in 0..1, ↑j * (1 - x) ^ (j - 1) * -1 * f (m + x • v)) -/ cases j <;> simp [JJ,mul_assoc]
lemma JJ_g (m v q) {a b c} (l : a+b+c < 6) (j) : JJ m v (GG q a b c) j = GG q a b c m+(v 0*JJ m v (GG q (a+1) b c) (j+1)+v 1*JJ m v (GG q a (b+1) c) (j+1)+v 2*JJ m v (GG q a b (c+1)) (j+1))/(j+1) := by
  have C a b c : Continuous (GG q a b c) := (GG_s q a b c).continuous
  rw [JJ_p m v (GG_s q a b c) (by rw [funext (GG_d q l v)]; /-> ⊢ Continuous fun x => v.ofLp 0 * GG q (a + 1) b c x + v.ofLp 1 * GG q a (b + 1) c x + v.ofLp 2 * GG q a b (c + 1) x -/ fun_prop)]
  --> ⊢ GG q a b c m + ∫ (t : ℝ) in 0..1, (1 - t) ^ j * D v (GG q a b c) (m + t • v) = …
  simp only [GG_d q l,JJ,mul_add,mul_left_comm ((1-_:ℝ)^j)]
  rw [intervalIntegral.integral_add,intervalIntegral.integral_add]
  · simp only [intervalIntegral.integral_const_mul]; field_simp
  --> ⊢ IntervalIntegrable (fun x => v.ofLp 0 * ((1 - x) ^ j * GG q (a + 1) b c (m + x • v))) volume 0 1
  all_goals exact Continuous.intervalIntegrable (by fun_prop) _ _
lemma bt_b (T : TP) {i q x} (hq : q < 11) (h : In i x) (m : Space) (hm : m = WithLp.toLp 2 fun k : Fin 3 => mid i k) (d : ℕ) : ∀ n a b c j, n+d = 6 → a+b+c = n → |JJ m (x-m) (GG q a b c) j| ≤ bt i q n a b j := by
  have h' k : |(x-m) k| ≤ hh i 0 := by subst hm; /-> ⊢ |(x - WithLp.toLp 2 fun k => mid i ↑k).ofLp k| ≤ hh i 0 -/ exact h k
  have h0 := (abs_nonneg _).trans (h 0)
  --> h0 : 0 ≤ hh i 0
  induction d with
  | zero =>
    --> ⊢ ∀ (n a b c j : ℕ), n + 0 = 6 → a + b + c = n → |JJ m (x - m) (GG q a b c) j| ≤ bt i q n a b j
    rintro n a b c j (rfl : n = 6) e
    --> a b c j : ℕ;  e : a + b + c = 6  ⊢ |JJ m (x - m) (GG q a b c) j| ≤ bt i q 6 a b j
    show _ ≤ b6 i q a b
    --> ⊢ |JJ m (x - m) (GG q a b c) j| ≤ b6 i q a b
    have K x (h : In i x) : |GG q a b c x| ≤ b6 i q a b := by
      rw [b6,if_pos (by omega),show 6-a-b = c by omega]
      --> ⊢ |GG q a b c x| ≤ ∑ t ∈ range (cnt q), gb0 i (off q + t) a * gb i (off q + t) 1 b * gb i (off q + t) 2 c
      refine (abs_sum_le_sum_abs _ _).trans (sum_le_sum fun t ht => ?_)
      --> t : ℕ;  ht : t ∈ range (cnt q)
      --> ⊢ |tc (off q + t) * g1 (off q + t) 0 a (x.ofLp 0) * g1 (off q + t) 1 b (x.ofLp 1) * g1 (off q + t) 2 c (x.ofLp 2)| ≤ …
      have g := h.g (T q hq t (mem_range.1 ht))
      --> g : ∀ (k : Fin 3) (n : ℕ), |g1 (off q + t) (↑k) n (x.ofLp k)| ≤ gb i (off q + t) (↑k) n
      have B {a b c d : ℝ} (p : |a| ≤ c) (q : |b| ≤ d) : |a*b| ≤ c*d := norm_mul_le_of_le (a₁ := a) p q
      exact B (B (B le_rfl (g 0 a)) (g 1 b)) (g 2 c)
    rcases j with _|j
    --> ⊢ |JJ m (x - m) (GG q a b c) 0| ≤ b6 i q a b
    · simpa [JJ] using K x h
    --> ⊢ |JJ m (x - m) (GG q a b c) (j + 1)| ≤ b6 i q a b
    have := intervalIntegral.norm_integral_le_of_norm_le (μ := MeasureTheory.volume) (f := fun t : ℝ => (1-t)^j*GG q a b c (m+t•(x-m))) (g := fun t => (1-t)^j*b6 i q a b) zero_le_one (.of_forall fun t ht => by
      --> t : ℝ;  ht : t ∈ Set.Ioc 0 1
      --> ⊢ ‖(1 - t) ^ j * GG q a b c (m + t • (x - m))‖ ≤ (1 - t) ^ j * b6 i q a b
      have p := pow_nonneg (sub_nonneg.2 ht.2) j
      --> p : 0 ≤ (1 - t) ^ j
      rw [Real.norm_eq_abs,abs_mul,abs_of_nonneg p]
      --> ⊢ (1 - t) ^ j * |GG q a b c (m + t • (x - m))| ≤ (1 - t) ^ j * b6 i q a b
      refine mul_le_mul_of_nonneg_left (K _ fun k => ?_) p
      --> k : Fin 3  ⊢ |(m + t • (x - m)).ofLp k - mid i ↑k| ≤ hh i 0
      show |m k+t*(x-m) k-mid i k| ≤ _
      --> ⊢ |m.ofLp k + t * (x - m).ofLp k - mid i ↑k| ≤ hh i 0
      rw [show m k = mid i k by rw [hm],add_sub_cancel_left,abs_mul,abs_of_pos ht.1]; exact (mul_le_of_le_one_left (abs_nonneg _) ht.2).trans (h' k)) (Continuous.intervalIntegrable (by fun_prop) _ _)
    --> this : ‖∫ (t : ℝ) in 0..1, (1 - t) ^ j * GG q a b c (m + t • (x - m))‖ ≤ ∫ (t : ℝ) in 0..1, (1 - t) ^ j * b6 i q a b
    have z : ∫ t in (0:ℝ)..1, (1-t)^j = ((j:ℝ)+1)⁻¹ := by rw [intervalIntegral.integral_comp_sub_left (fun t => t^j)]; /-> ⊢ ∫ (x : ℝ) in 1 - 1..1 - 0, x ^ j = (↑j + 1)⁻¹ -/ simp
    rw [intervalIntegral.integral_mul_const,z,le_inv_mul_iff₀ (by positivity)] at this
    --> this : (↑j + 1) * ‖∫ (t : ℝ) in 0..1, (1 - t) ^ j * GG q a b c (m + t • (x - m))‖ ≤ b6 i q a b
    rw [JJ,abs_mul,abs_of_pos (Nat.cast_add_one_pos (α := ℝ) j)]; /-> ⊢ (↑j + 1) * |∫ (t : ℝ) in 0..1, (1 - t) ^ j * GG q a b c (m + t • (x - m))| ≤ b6 i q a b -/ exact this
  | succ d ih =>
    --> ih : ∀ (n a b c j : ℕ), n + d = 6 → a + b + c = n → |JJ m (x - m) (GG q a b c) j| ≤ bt i q n a b j
    --> ⊢ ∀ (n a b c j : ℕ), n + (d + 1) = 6 → a + b + c = n → |JJ m (x - m) (GG q a b c) j| ≤ bt i q n a b j
    intro n a b c j e f
    --> n a b c j : ℕ;  e : n + (d + 1) = 6;  f : a + b + c = n
    have : bt i q n a b j = if a+b ≤ n then (if a+b ≤ n then |cv i q a b (n-a-b)| else 0)+hh i 0/((j:ℝ)+1)*(bt i q (n+1) (a+1) b (j+1)+bt i q (n+1) a (b+1) (j+1)+bt i q (n+1) a b (j+1)) else 0 := by
      have : n < 6 := by omega
      clear f; interval_cases n <;> rfl
    rw [this,if_pos (by omega),if_pos (by omega),show n-a-b = c by omega,JJ_g _ _ _ (by omega),show cv i q a b c = GG q a b c m by subst hm; /-> h' : ∀ (k : Fin 3), |(x - WithLp.toLp 2 fun k => mid i ↑k).ofLp k| ≤ hh i 0;  ih : ∀ (n a b c j : ℕ), n + d = 6 → a + b + c = n → |JJ (WithLp.toLp 2 fun k => mid i ↑k) (x - WithLp.toLp 2 fun k => mid i ↑k) (GG q a b c) j| ≤ bt i q n a b j  ⊢ cv i q a b c = GG q a b c (WithLp.toLp 2 fun k => mid i ↑k) -/ rfl]
    --> ⊢ |GG q a b c m + ((x - m).ofLp 0 * JJ m (x - m) (GG q (a + 1) b c) (j + 1) + (x - m).ofLp 1 * JJ m (x - m) (GG q a (b + 1) c) (j + 1) + (x - m).ofLp 2 * JJ m (x - m) (GG q a b (c + 1)) (j + 1)) / (↑j + 1)| ≤ |GG q a b c m| + hh i 0 / (↑j + 1) * (bt i q (n + 1) (a + 1) b (j + 1) + bt i q (n + 1) a (b + 1) (j + 1) + bt i q (n + 1) a b (j + 1))
    grw [abs_add_le]; rw [abs_div,abs_of_pos (Nat.cast_add_one_pos (α := ℝ) j),div_mul_eq_mul_div]
    --> ⊢ |GG q a b c m| + |… + …| / (↑j + 1) ≤ |GG q a b c m| + hh i 0 * … / (↑j + 1)
    gcongr _+?_/_
    --> ⊢ |(x - m).ofLp 0 * JJ m (x - m) (GG q (a + 1) b c) (j + 1) + (x - m).ofLp 1 * JJ m (x - m) (GG q a (b + 1) c) (j + 1) + (x - m).ofLp 2 * JJ m (x - m) (GG q a b (c + 1)) (j + 1)| ≤ hh i 0 * (bt i q (n + 1) (a + 1) b (j + 1) + bt i q (n + 1) a (b + 1) (j + 1) + bt i q (n + 1) a b (j + 1))
    grw [abs_add_le,abs_add_le]; simp only [abs_mul]
    --> ⊢ |(x - m).ofLp 0| * |…| + |(x - m).ofLp 1| * |…| + |(x - m).ofLp 2| * |…| ≤ …
    grw [h' 0,h' 1,h' 2,ih (n+1) (a+1) b c _ (by omega) (by omega),ih (n+1) a (b+1) c _ (by omega) (by omega),ih (n+1) a b (c+1) _ (by omega) (by omega)]; /-> ⊢ hh i 0 * bt i q (n + 1) (a + 1) b (j + 1) + hh i 0 * bt i q (n + 1) a (b + 1) (j + 1) + hh i 0 * bt i q (n + 1) a b (j + 1) ≤ … -/ linarith
lemma bl_b (T : TP) {i q} (hq : q < 11) (d : ℕ) : ∀ n a b c, n+d = 6 → a+b+c = n → ∀ x, In i x → |GG q a b c x| ≤ bl i q n a b := by
  intro n a b c e f x h
  --> n a b c : ℕ;  e : n + d = 6;  f : a + b + c = n;  x : Space;  h : In i x
  simpa [JJ,bl] using bt_b T hq h _ rfl d n a b c 0 e f
def Ex (q : ℕ) (x : Space) := Real.exp ((4*(q:ℝ)-2)*Gd q 0 0 x)
def Th (q : ℕ) (x : Space) := Gd q 0 0 x*Ex 0 x
def Gq (q : ℕ) (x : Space) := ∑ l ∈ range 3, Gd q l 1 x^2
def PL (j : ℕ) (x : Space) := 1/√((x 0-nuc j 0)^2+(x 1-nuc j 1)^2+(x 2-nuc j 2)^2+0.0001^2)
def NC (j : ℕ) : Space := WithLp.toLp 2 fun k => nuc j k
lemma PL_e (j) : PL j = pl 0.0001 (NC j) := by ext x; /-> x : Space  ⊢ PL j x = pl 1e-4 (NC j) x -/ simp [PL,pl,r2,NC,Fin.sum_univ_three]
def LL (x : Space) := bnd+(∑ l ∈ range 3, Th (2+l) x)-(∑ j ∈ range 5, chg j*PL j x)-0.4975*((∑ l ∈ range 3, Gd 0 l 2 x)+Gq 0 x)-0.5*Gq 1 x
def FF (j : ℕ) (x : Space) := if j = 0 then Ex 1 x else if j = 1 then Ex 1 x*LL x else if j = 2 then -∑ l ∈ range 3, Th (5+l) x else Gd (j+5) 0 0 x-Ex 1 x*Th (j-1) x
lemma mj_F (T : TP) {i x j} (k) (hk : k < 3) (hj : j < 6) (h : In i x) : Mj (dk k) x (fun x => FF j x) (fun n => mf i j k n) := by
  have g q l m (a : q < 11 ∧ l < 3 ∧ m ≤ 2) : Mj (dk k) x (Gd q l m) (mg i q l m k) := ⟨GG_s _ _ _ _,fun n hn => by
    --> q l m : ℕ;  a : q < 11 ∧ l < 3 ∧ m ≤ 2;  n : ℕ;  hn : n ≤ 4
    --> ⊢ |(D (dk k))^[n] (Gd q l m) x| ≤ mg i q l m k n
    have s k n (h : k < 3) : dl k 0 n+dl k 1 n+dl k 2 n = n := by interval_cases k <;> simp [dl]
    have := s k n hk; have := s l m a.2.1
    --> this✝ : dl k 0 n + dl k 1 n + dl k 2 n = n;  this : dl l 0 m + dl l 1 m + dl l 2 m = m
    rw [Gd,GG_i q (by omega) hk n hn]; /-> ⊢ |GG q (dl l 0 m + dl k 0 n) (dl l 1 m + dl k 1 n) (dl l 2 m + dl k 2 n) x| ≤ mg i q l m k n -/ exact bl_b T a.1 (6-(m+n)) _ _ _ _ (by omega) (by omega) x h⟩
  have e q (a : q < 2) : Mj (dk k) x (Ex q) (me i q k) := by
    have m := (g q 0 0 (by omega)).sa (4*(q:ℝ)-2)
    --> m : Mj (dk k) x (fun x => (4 * ↑q - 2) * Gd q 0 0 x) fun n => |4 * ↑q - 2| * mg i q 0 0 k n
    rw [show |4*(q:ℝ)-2| = 2 by interval_cases q <;> norm_num] at m
    --> m : Mj (dk k) x (fun x => (4 * ↑q - 2) * Gd q 0 0 x) fun n => 2 * mg i q 0 0 k n
    refine m.exp ?_
    --> ⊢ (4 * ↑q - 2) * Gd q 0 0 x ≤ (4 * ↑q - 2) * cv i q 0 0 0 + 2 * (hh i 0 * (b1 i q 1 0 + b1 i q 0 1 + b1 i q 0 0))
    have b := bl_b T (i := i) (q := q) (by omega) 5 1
    --> b : ∀ (a b c : ℕ), 1 + 5 = 6 → a + b + c = 1 → ∀ (x : Space), In i x → |GG q a b c x| ≤ bl i q 1 a b
    have : |Gd q 0 0 x-cv i q 0 0 0| ≤ hh i 0*(b1 i q 1 0+b1 i q 0 1+b1 i q 0 0) := h.mv (a := 0) (b := 0) (c := 0) (by omega) fun y k => ⟨b 1 0 0 rfl rfl y k,b 0 1 0 rfl rfl y k,b 0 0 1 rfl rfl y k⟩
    rw [abs_le] at this; /-> this : -(hh i 0 * …) ≤ Gd q 0 0 x - cv i q 0 0 0 ∧ Gd q 0 0 x - cv i q 0 0 0 ≤ hh i 0 * (b1 i q 1 0 + b1 i q 0 1 + b1 i q 0 0) -/ interval_cases q <;> push_cast <;> linarith
  have t q (a : q < 11) : Mj (dk k) x (Th q) (mth i q k) := (g q 0 0 (by omega)).mul (e 0 (by omega))
  have s q (a : q < 2) : Mj (dk k) x (Gq q) (mq i q k) := by
    unfold Gq; simp only [sq]; /-> ⊢ Mj (dk k) x (fun x => ∑ x_1 ∈ range 3, Gd q x_1 1 x * Gd q x_1 1 x) (mq i q k) -/ exact Mj.sum 3 fun l _ => (g q l 1 (by omega)).mul (g q l 1 (by omega))
  have p j : Mj (dk k) x (PL j) (fun n => n.factorial*pb i j^(n+1)) := by
    rw [PL_e,dk_e ⟨k,hk⟩]; refine mj_pl (by norm_num) _ _ _ ?_
    --> ⊢ pl 1e-4 (NC j) x ≤ pb i j
    rw [pl,pb,one_div,r2,sum_range]; gcongr (√(∑ k, ?_+_))⁻¹ with k; /-> hk : k✝ < 3;  g : ∀ (q l m : ℕ), q < 11 ∧ l < 3 ∧ m ≤ 2 → Mj (dk k✝) x (Gd q l m) (mg i q l m k✝);  e : ∀ q < 2, Mj (dk k✝) x (Ex q) (me i q k✝);  t : ∀ q < 11, Mj (dk k✝) x (Th q) (mth i q k✝);  s : ∀ q < 2, Mj (dk k✝) x (Gq q) (mq i q k✝);  k : Fin 3;  a✝ : k ∈ univ  ⊢ max (|mid i ↑k - nuc j ↑k| - hh i 0) 0 ^ 2 ≤ (x.ofLp k - (NC j).ofLp k) ^ 2 -/ exact h.lo k _
  have l : Mj (dk k) x LL (ml i k) := ((((Mj.con _ x bnd).add (Mj.sum 3 fun l _ => t (2+l) (by omega))).sub (Mj.sum 5 fun j _ => (p j).sa (chg j))).sub (((Mj.sum 3 fun l _ => g 0 l 2 (by omega)).add (s 0 (by omega))).sm 0.4975)).sub ((s 1 (by omega)).sm 0.5)
  have w := e 1 (by omega)
  --> w : Mj (dk k) x (Ex 1) (me i 1 k)
  unfold FF mf; split_ifs
  --> h✝ : j = 0  ⊢ Mj (dk k) x (fun x => Ex 1 x) fun n => me i 1 k n
  exacts [w,w.mul l,(Mj.sum 3 fun l _ => t (5+l) (by omega)).neg,(g _ 0 0 (by omega)).sub (w.mul (t _ (by omega)))]
def TL (c j : ℕ) (x y z : ℝ) := ∑ v ∈ range 8, lam v ((x-co c 0)/ch c) ((y-co c 1)/ch c) ((z-co c 2)/ch c)*cd c j v
lemma let_step {α : Type} (f : α → ℕ) (v w : α) (r : ℕ) (h : v = w) (k : f w = r) : f v = r := h ▸ k
open Lean Meta Elab Tactic in
elab "name_tables" : tactic => do
  repeat
    let g ← getMainGoal
    let some (_,l,r) := (← instantiateMVars (← g.getType)).consumeMData.eq? | break
    let .letE n t v b _ := l.consumeMData | break
    g.withContext do
      let w := mkApp (mkConst (.str `Numerics (String.ofList n.getString!.toList.dropLast))) r.appArg!
      let k ← mkFreshExprSyntheticOpaqueMVar (← mkEq (b.instantiate1 w) r)
      let side := ["cvT","b6T","ngT"].contains n.getString!
      let e ← if side then mkFreshExprSyntheticOpaqueMVar (← mkEq v w) else mkEqRefl w
      g.assign (mkAppN (mkConst ``let_step) #[t,.lam n t b .default,v,w,r,e,k])
      replaceMainGoal (k.mvarId! :: if side then [e.mvarId!] else [])
lemma leaf_ok (T : TP) {i j} (H : leafP i = 0) (h0 : 0 < nh i) (hj : j < 6) {x : Space} (hx : ∀ k : Fin 3, no i k ≤ x k ∧ x k < no i k+nh i) : 0 ≤ FF j x+TL (cel i) j (x 0) (x 1) (x 2) := by
  rw [leafP] at H
  --> H : (∑ j ∈ range 6, ∑ a ∈ range 4, ∑ b ∈ range 4, ∑ c ∈ range 4, if er i j ≤ f3 i j a b c then 0 else 1) = 0
  simp only [sum_eq_zero_iff,mem_range,ite_eq_left_iff,one_ne_zero,imp_false,not_not] at H
  --> H : ∀ i_1 < 6, ∀ i_2 < 4, ∀ i_3 < 4, ∀ i_4 < 4, er i i_1 ≤ f3 i i_1 i_2 i_3 i_4
  let p (s t u : ℝ) : Space := !₂[no i 0+nh i*s,no i 1+nh i*t,no i 2+nh i*u]
  have I {s t u} (a : s ∈ UI) (b : t ∈ UI) (c : u ∈ UI) : In i (p s t u) := by
    have z k {s} (a : s ∈ UI) : |no i k+nh i*s-mid i k| ≤ hh i 0 := by unfold mid hh; rw [abs_le]; /-> ⊢ -(nh i / 2) ≤ no i k + nh i * s - (no i k + nh i / 2) ∧ no i k + nh i * s - (no i k + nh i / 2) ≤ nh i / 2 -/ constructor <;> nlinarith [a.1,a.2]
    intro k; fin_cases k; /-> ⊢ |(p s t u).ofLp ((fun i => i) ⟨0, ⋯⟩) - mid i ↑((fun i => i) ⟨0, ⋯⟩)| ≤ hh i 0 -/ exacts [z 0 a,z 1 b,z 2 c]
  let f (s t u : ℝ) := FF j (p s t u)+TL (cel i) j (no i 0+nh i*s) (no i 1+nh i*t) (no i 2+nh i*u)
  have X (k : Fin 3) : ∃ s ∈ UI, no i k+nh i*s = x k := ⟨(x k-no i k)/nh i,⟨div_nonneg (by linarith [hx k]) h0.le,(div_le_one h0).2 (by linarith [hx k])⟩,by field_simp; /-> k : Fin 3  ⊢ no i ↑k + (x.ofLp k - no i ↑k) = x.ofLp k -/ ring⟩
  choose s hs e using X
  --> s : Fin 3 → ℝ;  hs : ∀ (k : Fin 3), s k ∈ UI;  e : ∀ (k : Fin 3), no i ↑k + nh i * s k = x.ofLp k
  have ex : x = p (s 0) (s 1) (s 2) := by ext k; rw [← e]; /-> k : Fin 3  ⊢ no i ↑k + nh i * s k = (p (s 0) (s 1) (s 2)).ofLp k -/ fin_cases k <;> rfl
  have A {t u} (b : t ∈ UI) (c : u ∈ UI) : Ap (fun s => f s t u) (nh i^4*mf i j 0 4/1944) :=
    (ap_l (p := fun s => p s t u) (fun _ => by ext k; fin_cases k <;> simp [p,dk]) fun _ a => mj_F T 0 (by omega) hj (I a b c)).af fun _ => by simp [TL,sum_range_succ,lam,lin,bit]; /-> t u : ℝ;  b : t ∈ UI;  c : u ∈ UI;  x✝ : ℝ  ⊢ (long) -/ ring
  have B {s u} (a : s ∈ UI) (c : u ∈ UI) : Ap (fun t => f s t u) (nh i^4*mf i j 1 4/1944) :=
    (ap_l (p := fun t => p s t u) (fun _ => by ext k; fin_cases k <;> simp [p,dk]) fun _ b => mj_F T 1 (by omega) hj (I a b c)).af fun _ => by simp [TL,sum_range_succ,lam,lin,bit]; /-> hs : ∀ (k : Fin 3), s✝ k ∈ UI;  e : ∀ (k : Fin 3), no i ↑k + nh i * s✝ k = x.ofLp k;  ex : x = p (s✝ 0) (s✝ 1) (s✝ 2);  s u : ℝ;  a : s ∈ UI;  c : u ∈ UI;  x✝ : ℝ  ⊢ (long) -/ ring
  have C {s t} (a : s ∈ UI) (b : t ∈ UI) : Ap (fun u => f s t u) (nh i^4*mf i j 2 4/1944) :=
    (ap_l (p := fun u => p s t u) (fun _ => by ext k; fin_cases k <;> simp [p,dk]) fun _ c => mj_F T 2 (by omega) hj (I a b c)).af fun _ => by simp [TL,sum_range_succ,lam,lin,bit]; /-> hs : ∀ (k : Fin 3), s✝ k ∈ UI;  e : ∀ (k : Fin 3), no i ↑k + nh i * s✝ k = x.ofLp k;  ex : x = p (s✝ 0) (s✝ 1) (s✝ 2);  s t : ℝ;  a : s ∈ UI;  b : t ∈ UI;  x✝ : ℝ  ⊢ (long) -/ ring
  have N (a b c : ℕ) : |f (a/3) (b/3) (c/3)-f0 i j a b c| ≤ 0 := by rw [abs_nonpos_iff,sub_eq_zero]; /-> ⊢ f (↑a / 3) (↑b / 3) (↑c / 3) = f0 i j a b c -/ rfl
  have E := (A (hs 1) (hs 2)).st (hs 0) fun a ha => (B (n_ui ha) (hs 2)).st (hs 1) fun b hb => (C (n_ui ha) (n_ui hb)).st (hs 2) fun c _ => N a b c
  --> E : |f (s 0) (s 1) (s 2) - Lg (fun a => Lg (fun b => Lg (f0 i j a b) (s 2)) (s 1)) (s 0)| ≤ nh i ^ 4 * mf i j 0 4 / 1944 + 5 / 3 * (nh i ^ 4 * mf i j 1 4 / 1944 + 5 / 3 * (nh i ^ 4 * mf i j 2 4 / 1944 + 5 / 3 * 0))
  have L : er i j ≤ Lg (fun a => Lg (fun b => Lg (fun c => f0 i j a b c) (s 2)) (s 1)) (s 0) := by
    refine Lg_b (hs 0) fun a ha => ?_
    --> a : ℕ;  ha : a < 4
    --> ⊢ er i j ≤ bern a (Lg (fun b => Lg (fun c => f0 i j 0 b c) (s 2)) (s 1)) (Lg (fun b => Lg (fun c => f0 i j 1 b c) (s 2)) (s 1)) (Lg (fun b => Lg (fun c => f0 i j 2 b c) (s 2)) (s 1)) (Lg (fun b => Lg (fun c => f0 i j 3 b c) (s 2)) (s 1))
    rw [Lg_c]; refine Lg_b (hs 1) fun b hb => ?_
    --> b : ℕ;  hb : b < 4  ⊢ (long)
    simp only [Lg_c]; refine Lg_b (hs 2) fun c hc => (H j hj a ha b hb c hc).trans_eq ?_
    --> c : ℕ;  hc : c < 4  ⊢ (long)
    have l j : ∃ p q r s : ℝ, ∀ a b c d, bern j a b c d = p*a+q*b+r*c+s*d := ⟨bern j 1 0 0 0,bern j 0 1 0 0,bern j 0 0 1 0,bern j 0 0 0 1,fun _ _ _ _ => by unfold bern; split_ifs <;> ring⟩
    choose _ _ _ _ l using l
    --> p✝ q✝ r✝ s✝ : ℕ → ℝ
    --> l : ∀ (j : ℕ) (a b c d : ℝ), bern j a b c d = p✝ j * a + q✝ j * b + r✝ j * c + s✝ j * d  ⊢ (long)
    simp only [f3,f2,f1,l]; ring
  rw [ex]; show 0 ≤ f (s 0) (s 1) (s 2)
  unfold er at L; /-> L : nh i ^ 4 / 1944 * (mf i j 0 4 + 5 / 3 * mf i j 1 4 + 25 / 9 * mf i j 2 4) ≤ … -/ linarith [(abs_le.1 E).1]
end
noncomputable section
open Finset Numerics
lemma col_e (c) : colF c = colP c := by
  delta colF; name_tables; unfold colP; /-> ⊢ ∑ jj ∈ range (clen c), leafC c (lnode (cbeg c + jj)) = ∑ jj ∈ range (clen c), leafC c (lnode (cbeg c + jj)) -/ with_reducible rfl
lemma blocks (l : ℕ → ℕ) (f : ℕ → ℝ) (n) : ∑ t ∈ range (∑ e ∈ range n, l e), f t = ∑ e ∈ range n, ∑ t ∈ range (l e), f ((∑ j ∈ range e, l j)+t) := by
  induction n with
  | zero => simp
  | succ n ih => rw [sum_range_succ,sum_range_add,ih,sum_range_succ]
lemma leaves (F : Facts) (j) (hj : j < nleaf) : leafP (lnode j) = 0 := by
  obtain ⟨-,-,-,-,-,-,-,-,-,-,-,-,-,A,B,C,-⟩ := F
  --> A : ∀ q < 11, ∑ e ∈ range (ccn q), cln (cof q + e) = cnt q ∧ ∀ e < ccn q, cst (cof q + e) = off q + ∑ j ∈ range e, cln (cof q + j) ∧ ∀ t < cln (cof q + e), ta (cst (cof q + e) + t) = ta (cst (cof q + e))
  --> B : ∀ j < nleaf, colid j < ncol ∧ cbeg (colid j) ≤ j ∧ j < cbeg (colid j) + clen (colid j) ∧ ik (cx (colid j) 0) = 0 ∧ ilo (cx (colid j) 0) = no (lnode j) 0 ∧ ilen (cx (colid j) 0) = nh (lnode j) ∧ ik (cx (colid j) 1) = 1 ∧ ilo (cx (colid j) 1) = no (lnode j) 1 ∧ ilen (cx (colid j) 1) = nh (lnode j) ∧ ik (iz (lnode j)) = 2 ∧ ilo (iz (lnode j)) = no (lnode j) 2 ∧ ilen (iz (lnode j)) = nh (lnode j)
  --> C : ∀ j < ncol, colF j = 0
  obtain ⟨a,b,c,x0,x1,x2,y0,y1,y2,z0,z1,z2⟩ := B j hj
  --> a : colid j < ncol;  b : cbeg (colid j) ≤ j;  c : j < cbeg (colid j) + clen (colid j)
  --> x0 : ik (cx (colid j) 0) = 0;  x1 : ilo (cx (colid j) 0) = no (lnode j) 0
  --> x2 : ilen (cx (colid j) 0) = nh (lnode j);  y0 : ik (cx (colid j) 1) = 1
  --> y1 : ilo (cx (colid j) 1) = no (lnode j) 1;  y2 : ilen (cx (colid j) 1) = nh (lnode j)
  --> z0 : ik (iz (lnode j)) = 2;  z1 : ilo (iz (lnode j)) = no (lnode j) 2
  --> z2 : ilen (iz (lnode j)) = nh (lnode j)
  have H := C _ a
  --> H : colF (colid j) = 0
  rw [col_e,colP] at H
  --> H : ∑ jj ∈ range (clen (colid j)), leafC (colid j) (lnode (cbeg (colid j) + jj)) = 0
  replace H := sum_eq_zero_iff.1 H (j-cbeg (colid j)) (mem_range.2 (by omega))
  --> H : leafC (colid j) (lnode (cbeg (colid j) + (j - cbeg (colid j)))) = 0
  rw [Nat.add_sub_cancel' b] at H
  --> H : leafC (colid j) (lnode j) = 0
  refine Eq.trans (Eq.symm ?_) H
  --> ⊢ leafC (colid j) (lnode j) = leafP (lnode j)
  clear H B C a b c
  generalize lnode j = i at *; generalize colid j = cn at *
  --> i : ℕ;  z0 : ik (iz i) = 2;  z1 : ilo (iz i) = no i 2;  z2 : ilen (iz i) = nh i;  cn : ℕ
  --> x0 : ik (cx cn 0) = 0;  y0 : ik (cx cn 1) = 1;  x1 : ilo (cx cn 0) = no i 0
  --> x2 : ilen (cx cn 0) = nh i;  y1 : ilo (cx cn 1) = no i 1;  y2 : ilen (cx cn 1) = nh i
  --> ⊢ leafC cn i = leafP i
  have K q (hq : q < 11) (X Z f : ℕ → ℝ) (h : ∀ u v, ta v = ta u → X u*Z v = f u) : ∑ e ∈ range (ccn q), (∑ t ∈ range (cln (cof q+e)), X (cst (cof q+e)+t))*Z (cst (cof q+e)) = ∑ t ∈ range (cnt q), f (off q+t) := by
    obtain ⟨a,b⟩ := A q hq
    --> a : ∑ e ∈ range (ccn q), cln (cof q + e) = cnt q
    --> b : ∀ e < ccn q, cst (cof q + e) = off q + ∑ j ∈ range e, cln (cof q + j) ∧ ∀ t < cln (cof q + e), ta (cst (cof q + e) + t) = ta (cst (cof q + e))
    rw [← a,blocks]; refine sum_congr rfl fun e he => ?_
    --> e : ℕ;  he : e ∈ range (ccn q)
    --> ⊢ … = ∑ t ∈ range (cln (cof q + e)), f (off q + (∑ j ∈ range e, cln (cof q + j) + t))
    obtain ⟨c,d⟩ := b e (mem_range.1 he)
    --> c : cst (cof q + e) = off q + ∑ j ∈ range e, cln (cof q + j)
    --> d : ∀ t < cln (cof q + e), ta (cst (cof q + e) + t) = ta (cst (cof q + e))
    rw [sum_mul]; refine sum_congr rfl fun t ht => ?_
    --> t : ℕ;  ht : t ∈ range (cln (cof q + e))
    --> ⊢ X (cst (cof q + e) + t) * Z (cst (cof q + e)) = f (off q + (∑ j ∈ range e, cln (cof q + j) + t))
    rw [← add_assoc,← c]; /-> ⊢ X (cst (cof q + e) + t) * Z (cst (cof q + e)) = f (cst (cof q + e) + t) -/ exact h _ _ (d t (mem_range.1 ht)).symm
  have cz u : cen u 2 = 0 := by simp [cen]
  delta leafC; name_tables
  --> ⊢ (∑ j ∈ range 6, ∑ a ∈ range 4, ∑ b ∈ range 4, ∑ c ∈ range 4, if er i j ≤ f3 i j a b c then 0 else 1) = leafP i
  · unfold leafP; /-> ⊢ … = ∑ j ∈ range 6, ∑ a ∈ range 4, ∑ b ∈ range 4, ∑ c ∈ range 4, if er i j ≤ f3 i j a b c then 0 else 1 -/ with_reducible rfl
  · funext q k n a b c
    --> q k n a b c : ℕ  ⊢ (long)
    by_cases hq : q < 11
    swap; /-> hq : ¬q < 11  ⊢ (long) -/ exact if_neg hq
    --> hq : q < 11  ⊢ (long)
    rw [if_pos hq]
    refine Eq.trans ?_ (K q hq (fun u => tGn (cx cn 0) (dl k 0 n) a u*tGn (cx cn 1) (dl k 1 n) b u) (tGn (iz i) (dl k 2 n) c) (fun u => gn0 i (dl k 0 n) a u*gn i 1 (dl k 1 n) b u*gn i 2 (dl k 2 n) c u) fun u v h => ?_)
    · rcases n with _|n
      · simp [dl,xo]
      · rcases k with _|_|k <;> simp [dl,xo,xp,xq]
    --> u v : ℕ;  h : ta v = ta u
    --> ⊢ tGn (cx cn 0) (dl k 0 n) a u * tGn (cx cn 1) (dl k 1 n) b u * tGn (iz i) (dl k 2 n) c v = gn0 i (dl k 0 n) a u * gn i 1 (dl k 1 n) b u * gn i 2 (dl k 2 n) c u
    · simp [tGn,gn0,gn,un,en,bb,nod,x0,x1,x2,y0,y1,y2,z0,z1,z2,h,cz]
  --> ⊢ (fun q a b => if q < 11 then if a + b ≤ 6 then ∑ e ∈ range (ccn q), xb cn a b (cof q + e) * tGb (iz i) (6 - a - b) (cst (cof q + e)) else 0 else b6 i q a b) = b6 i
  · funext q a b
    --> q a b : ℕ  ⊢ (if q < 11 then … else b6 i q a b) = b6 i q a b
    by_cases hq : q < 11
    swap; /-> hq : ¬q < 11 -/ exact if_neg hq
    --> hq : q < 11
    rw [if_pos hq,b6]; split_ifs with l
    swap; /-> l : ¬a + b ≤ 6  ⊢ 0 = 0 -/ rfl
    --> l : a + b ≤ 6
    --> ⊢ … = ∑ t ∈ range (cnt q), gb0 i (off q + t) a * gb i (off q + t) 1 b * gb i (off q + t) 2 (6 - a - b)
    simp only [xb,if_pos l]
    --> ⊢ ∑ x ∈ range (ccn q), (∑ t ∈ range (cln (cof q + x)), tGb (cx cn 0) a (cst (cof q + x) + t) * tGb (cx cn 1) b (cst (cof q + x) + t)) * tGb (iz i) (6 - a - b) (cst (cof q + x)) = …
    refine K q hq (fun u => tGb (cx cn 0) a u*tGb (cx cn 1) b u) (tGb (iz i) (6-a-b)) (fun u => gb0 i u a*gb i u 1 b*gb i u 2 (6-a-b)) fun u v h => ?_
    --> u v : ℕ;  h : ta v = ta u
    --> ⊢ tGb (cx cn 0) a u * tGb (cx cn 1) b u * tGb (iz i) (6 - a - b) v = gb0 i u a * gb i u 1 b * gb i u 2 (6 - a - b)
    simp [tGb,gb0,gb,ub,eb,bb,mid,hh,x0,x1,x2,y0,y1,y2,z0,z1,z2,h,cz]
  --> ⊢ (fun q a b c => if q < 11 then ∑ e ∈ range (ccn q), xm cn a b (cof q + e) * tGm (iz i) c (cst (cof q + e)) else cv i q a b c) = cv i
  · funext q a b c
    --> q a b c : ℕ  ⊢ (if q < 11 then … else cv i q a b c) = cv i q a b c
    by_cases hq : q < 11
    swap; exact if_neg hq
    --> hq : q < 11
    rw [if_pos hq]
    --> ⊢ ∑ e ∈ range (ccn q), xm cn a b (cof q + e) * tGm (iz i) c (cst (cof q + e)) = cv i q a b c
    refine K q hq (fun u => tGm (cx cn 0) a u*tGm (cx cn 1) b u) (tGm (iz i) c) (fun u => gm0 i u a*gm i u 1 b*gm i u 2 c) fun u v h => ?_
    --> u v : ℕ;  h : ta v = ta u
    --> ⊢ tGm (cx cn 0) a u * tGm (cx cn 1) b u * tGm (iz i) c v = gm0 i u a * gm i u 1 b * gm i u 2 c
    simp [tGm,gm0,gm,um,Numerics.em,bb,mid,hh,x0,x1,x2,y0,y1,y2,z0,z1,z2,h,cz]
lemma sum48 (f : ℕ → ℕ) : ∑ k ∈ range 48, f k = f 0+f 1+f 2+f 3+f 4+f 5+f 6+f 7+f 8+f 9+f 10+f 11+f 12+f 13+f 14+f 15+f 16+f 17+f 18+f 19+f 20+f 21+f 22+f 23+f 24+f 25+f 26+f 27+f 28+f 29+f 30+f 31+f 32+f 33+f 34+f 35+f 36+f 37+f 38+f 39+f 40+f 41+f 42+f 43+f 44+f 45+f 46+f 47 := by
  simp only [sum_range_succ,sum_range_zero,zero_add]
lemma sum3n (f : ℕ → ℕ) : ∑ k ∈ range 3, f k = f 0+f 1+f 2 := by
  simp only [sum_range_succ,sum_range_zero,zero_add]
lemma pkk_e (i j) : pkk (vF i 0) (vF i 1) (vF i 2) (vF i 3) (vF i 4) (vF i 5) (vF i 6) (vF i 7) (vF i 8) (vF i 9) (vF i 10) (vF i 11) (vF i 12) (vF i 13) (vF i 14) (vF i 15) (vF i 16) (vF i 17) (vF i 18) (vF i 19) (vF i 20) (vF i 21) (vF i 22) (vF i 23) (vF i 24) (vF i 25) (vF i 26) (vF i 27) (vF i 28) (vF i 29) (vF i 30) (vF i 31) (vF i 32) (vF i 33) (vF i 34) (vF i 35) (vF i 36) (vF i 37) (vF i 38) (vF i 39) (vF i 40) (vF i 41) (vF i 42) (vF i 43) (vF i 44) (vF i 45) (vF i 46) (vF i 47) (vu i) (vw i) (vg i) (vS i) (vp i 0) (vp i 1) (vp i 2) (vF j 0) (vF j 1) (vF j 2) (vF j 3) (vF j 4) (vF j 5) (vF j 6) (vF j 7) (vF j 8) (vF j 9) (vF j 10) (vF j 11) (vF j 12) (vF j 13) (vF j 14) (vF j 15) (vF j 16) (vF j 17) (vF j 18) (vF j 19) (vF j 20) (vF j 21) (vF j 22) (vF j 23) (vF j 24) (vF j 25) (vF j 26) (vF j 27) (vF j 28) (vF j 29) (vF j 30) (vF j 31) (vF j 32) (vF j 33) (vF j 34) (vF j 35) (vF j 36) (vF j 37) (vF j 38) (vF j 39) (vF j 40) (vF j 41) (vF j 42) (vF j 43) (vF j 44) (vF j 45) (vF j 46) (vF j 47) (vu j) (vw j) (vg j) (vS j) (vp j 0) (vp j 1) (vp j 2) = pok i j := by
  delta pkk pok kn Numerics.cut
  rw [sum48,sum3n]
set_option maxRecDepth 20000 in
lemma prow_e (a b c o n) : prow a b c o n = ∑ t ∈ range n, (pok a (o+t)+pok b (o+t)+pok c (o+t)) := by
  delta prow
  simp only [pkk_e]
lemma prow_p {n} (h : ∀ b < n/256+1, ∀ i < n/3+1, prow (n-1-3*i) (n-2-3*i) (n-3-3*i) (256*b) (min 256 (n-3*i-256*b)) = 0) : ∀ i < n, ∀ j < i+1, pok i j = 0 := by
  intro i hi j hj
  --> i : ℕ;  hi : i < n;  j : ℕ;  hj : j < i + 1
  have H := h (j/256) (by omega) ((n-1-i)/3) (by omega)
  --> H : prow (n - 1 - 3 * ((n - 1 - i) / 3)) (n - 2 - 3 * ((n - 1 - i) / 3)) (n - 3 - 3 * ((n - 1 - i) / 3)) (256 * (j / 256)) (min 256 (n - 3 * ((n - 1 - i) / 3) - 256 * (j / 256))) = 0
  rw [prow_e] at H
  --> H : ∑ t ∈ range …, (pok (n - 1 - 3 * ((n - 1 - i) / 3)) (256 * (j / 256) + t) + pok (n - 2 - 3 * ((n - 1 - i) / 3)) (256 * (j / 256) + t) + pok (n - 3 - 3 * ((n - 1 - i) / 3)) (256 * (j / 256) + t)) = 0
  have K := Finset.sum_eq_zero_iff.1 H (j%256) (Finset.mem_range.2 (by clear H; /-> ⊢ j % 256 < min 256 (n - 3 * ((n - 1 - i) / 3) - 256 * (j / 256)) -/ omega))
  --> K : pok (n - 1 - 3 * ((n - 1 - i) / 3)) (256 * (j / 256) + j % 256) + pok (n - 2 - 3 * ((n - 1 - i) / 3)) (256 * (j / 256) + j % 256) + pok (n - 3 - 3 * ((n - 1 - i) / 3)) (256 * (j / 256) + j % 256) = 0
  rw [Nat.div_add_mod,Nat.add_eq_zero_iff,Nat.add_eq_zero_iff] at K
  --> K : (pok (n - 1 - 3 * ((n - 1 - i) / 3)) j = 0 ∧ pok (n - 2 - 3 * ((n - 1 - i) / 3)) j = 0) ∧ pok (n - 3 - 3 * ((n - 1 - i) / 3)) j = 0
  have e : i = n-1-3*((n-1-i)/3) ∨ i = n-2-3*((n-1-i)/3) ∨ i = n-3-3*((n-1-i)/3) := by clear H K; omega
  rcases e with e|e|e <;> rw [e]
  --> e : i = n - 1 - 3 * ((n - 1 - i) / 3)  ⊢ pok (n - 1 - 3 * ((n - 1 - i) / 3)) j = 0
  exacts [K.1.1,K.1.2,K.2]
noncomputable section
open Finset Numerics MeasureTheory
lemma tail_b (T : TP) {q k n r x} (a : q < 11 ∧ k < 3 ∧ n ≤ 2) (h : ∀ t < cnt q, r ≤ r2 (sp (cen (off q+t))) x) : |Gd q k n x| ≤ tail q r := by
  obtain ⟨hq,hk,hn⟩ := a
  --> hq : q < 11;  hk : k < 3;  hn : n ≤ 2
  unfold Gd GG Numerics.tail; refine (abs_sum_le_sum_abs _ _).trans (sum_le_sum fun t ht => ?_)
  --> t : ℕ;  ht : t ∈ range (cnt q)
  --> ⊢ |tc (off q + t) * g1 (off q + t) 0 (dl k 0 n) (x.ofLp 0) * g1 (off q + t) 1 (dl k 1 n) (x.ofLp 1) * g1 (off q + t) 2 (dl k 2 n) (x.ofLp 2)| ≤ |tc (off q + t)| * ((1 + 8 * ta (off q + t)) * Real.exp (-ta (off q + t) * r / 2))
  have p := T q hq t (mem_range.1 ht); replace h := h t (mem_range.1 ht)
  --> p : 0 < ta (off q + t);  h : r ≤ r2 (sp (cen (off q + t))) x
  generalize off q+t = u at *
  --> u : ℕ;  p : 0 < ta u;  h : r ≤ r2 (sp (cen u)) x
  --> ⊢ |tc u * g1 u 0 (dl k 0 n) (x.ofLp 0) * g1 u 1 (dl k 1 n) (x.ofLp 1) * g1 u 2 (dl k 2 n) (x.ofLp 2)| ≤ |tc u| * ((1 + 8 * ta u) * Real.exp (-ta u * r / 2))
  have s : (x ⟨k,hk⟩-cen u k)^2 ≤ r2 (sp (cen u)) x := single_le_sum (f := fun k : Fin 3 => (x k-cen u k)^2) (fun _ _ => sq_nonneg _) (mem_univ (⟨k,hk⟩:Fin 3))
  have e : tc u*g1 u 0 (dl k 0 n) (x 0)*g1 u 1 (dl k 1 n) (x 1)*g1 u 2 (dl k 2 n) (x 2) = tc u*(herm n (-2*ta u*(x ⟨k,hk⟩-cen u k)) (-2*ta u)*Real.exp (-ta u*r2 (sp (cen u)) x)) := by
    have z a b : herm 0 a b = 1 := rfl
    interval_cases k <;> simp [g1,dl,z,r2,sp,Fin.sum_univ_three,mul_add,Real.exp_add] <;> ring
  rw [e,abs_mul,abs_mul,Real.abs_exp]; clear e
  --> ⊢ |tc u| * (|herm n (-2 * ta u * (x.ofLp ⟨k, hk⟩ - cen u k)) (-2 * ta u)| * Real.exp (-ta u * r2 (sp (cen u)) x)) ≤ …
  generalize x ⟨k,hk⟩-cen u k = y at *; generalize r2 (sp (cen u)) x = R at *; generalize ta u = a at *
  --> y R : ℝ;  h : r ≤ R;  s : y ^ 2 ≤ R;  a : ℝ;  p : 0 < a
  --> ⊢ |tc u| * (|herm n (-2 * a * y) (-2 * a)| * Real.exp (-a * R)) ≤ |tc u| * ((1 + 8 * a) * Real.exp (-a * r / 2))
  have b : |herm n (-2*a*y) (-2*a)| ≤ (1+8*a)*Real.exp (a*R/2) := by
    grw [← Real.add_one_le_exp,← s]
    --> ⊢ |herm n (-2 * a * y) (-2 * a)| ≤ (1 + 8 * a) * (a * y ^ 2 / 2 + 1)
    have z c := mul_nonneg p.le (sq_nonneg (y-c))
    --> z : ∀ (c : ℝ), 0 ≤ a * (y - c) ^ 2
    rw [abs_le]; /-> ⊢ -((1 + 8 * a) * (a * y ^ 2 / 2 + 1)) ≤ herm n (-2 * a * y) (-2 * a) ∧ herm n (-2 * a * y) (-2 * a) ≤ (1 + 8 * a) * (a * y ^ 2 / 2 + 1) -/ constructor <;> interval_cases n <;> simp only [herm,Nat.reduceEqDiff,↓reduceIte] <;> linarith [z 0,z 2,z (-2),sq_nonneg (a*y)]
  grw [b]; rw [mul_assoc,← Real.exp_add]; gcongr; /-> ⊢ a * R / 2 + -a * R ≤ -a * r / 2 -/ nlinarith
lemma Gd_d (q) (k : Fin 3) : D (ee k) (Gd q 0 0) = Gd q k 1 ∧ D (ee k) (D (ee k) (Gd q 0 0)) = Gd q k 2 := by
  have := GG_i q (a := 0) (b := 0) (c := 0) (by omega) k.2
  --> this : ∀ n ≤ 4, (D (dk ↑k))^[n] (GG q 0 0 0) = GG q (0 + dl (↑k) 0 n) (0 + dl (↑k) 1 n) (0 + dl (↑k) 2 n)
  simp only [zero_add,dk_e] at this; /-> this : ∀ n ≤ 4, (D (ee k))^[n] (GG q 0 0 0) = GG q (dl (↑k) 0 n) (dl (↑k) 1 n) (dl (↑k) 2 n) -/ exact ⟨this 1 (by omega),this 2 (by omega)⟩
@[fun_prop] lemma Gd_s (q k n) : Smo (Gd q k n) := GG_s _ _ _ _
@[fun_prop] lemma Gd_c (q k n) : Continuous (Gd q k n) := (Gd_s q k n).continuous
lemma Ex0 (x) : Ex 0 x = Real.exp (-2*Gd 0 0 0 x) := by norm_num [Ex]
lemma Ex1 (x) : Ex 1 x = Real.exp (2*Gd 1 0 0 x) := by norm_num [Ex]
lemma FF_m (j) (x : Space) : FF j !₂[x 0,x 1,-x 2] = FF j x := by
  have g u n (h : n ≤ 2) (t) : g1 u 2 n (-t) = (-1)^n*g1 u 2 n t := by interval_cases n <;> simp [g1,cen,herm]
  have G q k n (h : n ≤ 2) : Gd q k n !₂[x 0,x 1,-x 2] = (-1)^dl k 2 n*Gd q k n x := by
    unfold Gd GG; rw [mul_sum]; refine sum_congr rfl fun t _ => ?_
    --> t : ℕ;  x✝ : t ∈ range (cnt q)
    --> ⊢ tc (off q + t) * g1 (off q + t) 0 (dl k 0 n) (!₂[x.ofLp 0, x.ofLp 1, -x.ofLp 2].ofLp 0) * g1 (off q + t) 1 (dl k 1 n) (!₂[x.ofLp 0, x.ofLp 1, -x.ofLp 2].ofLp 1) * g1 (off q + t) 2 (dl k 2 n) (!₂[x.ofLp 0, x.ofLp 1, -x.ofLp 2].ofLp 2) = (-1) ^ dl k 2 n * (tc (off q + t) * g1 (off q + t) 0 (dl k 0 n) (x.ofLp 0) * g1 (off q + t) 1 (dl k 1 n) (x.ofLp 1) * g1 (off q + t) 2 (dl k 2 n) (x.ofLp 2))
    simp [g _ (dl k 2 n) (by unfold dl; split_ifs <;> omega)]; /-> ⊢ … * ((-1) ^ dl k 2 n * …) = (-1) ^ dl k 2 n * (tc (off q + t) * g1 (off q + t) 0 (dl k 0 n) (x.ofLp 0) * g1 (off q + t) 1 (dl k 1 n) (x.ofLp 1) * g1 (off q + t) 2 (dl k 2 n) (x.ofLp 2)) -/ ring
  have p j : PL j !₂[x 0,x 1,-x 2] = PL j x := by simp [PL,show nuc j 2 = 0 by simp [nuc]]
  simp [FF,LL,Th,Ex,Gq,G,p,dl,sum_range_succ]
def Gx (x : Space) := -FF 2 x ≤ 0.995 ∧ ∀ k < 3, 0 ≤ FF (k+3) x+0.000001
lemma chg0 (j) : 0 ≤ chg j := by unfold chg; /-> ⊢ 0 ≤ if j = 0 then 3.0 else if j = 1 then 7.0 else if j = 2 then 4.0 else if j = 3 then 1.0 else 1.0 -/ split_ifs <;> norm_num
lemma chgs : ∑ j ∈ range 5, chg j = 16 := by norm_num [sum_range_succ,chg]
lemma outs (F : Facts) {x : Space} {k} (h : 64 ≤ |x k|) : Gx x ∧ mu-FF 1 x ≤ rU 0 := by
  obtain ⟨T,-,-,-,-,c,t,⟨-,b,-,u,-⟩,-⟩ := F
  --> T : ∀ q < 11, ∀ t < cnt q, 0 < ta (off q + t)
  --> c : ∀ q < 11, ∀ t < cnt q, ∀ k < 3, |cen (off q + t) k| ≤ 8
  --> t : ∀ q < 11, tail q 3136 ≤ if q < 2 then 1e-4 else 1e-7;  b : 0.3 ≤ bnd
  --> u : mu - 0.99 * (bnd - 0.3) ≤ rU 0
  have far (c : Space) (l : |c k| ≤ 8) : 3136 ≤ r2 c x := by
    refine le_trans ?_ (single_le_sum (f := fun k => (x k-c k)^2) (fun _ _ => sq_nonneg _) (mem_univ k))
    --> ⊢ 3136 ≤ (x.ofLp k - c.ofLp k) ^ 2
    have : 56 ≤ |x k-c k| := by linarith [abs_sub_abs_le_abs_sub (x k) (c k)]
    nlinarith [sq_abs (x k-c k)]
  have g q l n (a : q < 11 ∧ l < 3 ∧ n ≤ 2) := (tail_b T a fun t ht => far _ (c q a.1 t ht k k.2)).trans (t q a.1)
  --> g : ∀ (q l n : ℕ), q < 11 ∧ l < 3 ∧ n ≤ 2 → |Gd q l n x| ≤ if q < 2 then 1e-4 else 1e-7
  have s q l n (a : q < 2 ∧ l < 3 ∧ n ≤ 2) := abs_le.1 ((g q l n (by omega)).trans_eq (if_pos a.1))
  --> s : ∀ (q l n : ℕ), q < 2 ∧ l < 3 ∧ n ≤ 2 → -1e-4 ≤ Gd q l n x ∧ Gd q l n x ≤ 1e-4
  have m q (a : 2 ≤ q ∧ q < 11) := abs_le.1 ((g q 0 0 (by omega)).trans_eq (if_neg (by omega)))
  --> m : ∀ (q : ℕ), 2 ≤ q ∧ q < 11 → -1e-7 ≤ Gd q 0 0 x ∧ Gd q 0 0 x ≤ 1e-7
  have e q (a : q < 2) : 0.99 ≤ Ex q x ∧ Ex q x ≤ 2 := by
    have z : |(4*(q:ℝ)-2)*Gd q 0 0 x| ≤ 0.001 := by have := s q 0 0 (by omega); rw [abs_le]; /-> this : -1e-4 ≤ Gd q 0 0 x ∧ Gd q 0 0 x ≤ 1e-4  ⊢ -1e-3 ≤ (4 * ↑q - 2) * Gd q 0 0 x ∧ (4 * ↑q - 2) * Gd q 0 0 x ≤ 1e-3 -/ constructor <;> interval_cases q <;> push_cast <;> linarith
    have := abs_le.1 (Real.abs_exp_sub_one_le (z.trans (by norm_num)))
    --> this : -(2 * |(4 * ↑q - 2) * Gd q 0 0 x|) ≤ Real.exp ((4 * ↑q - 2) * Gd q 0 0 x) - 1 ∧ Real.exp ((4 * ↑q - 2) * Gd q 0 0 x) - 1 ≤ 2 * |(4 * ↑q - 2) * Gd q 0 0 x|
    unfold Ex; /-> ⊢ 0.99 ≤ Real.exp ((4 * ↑q - 2) * Gd q 0 0 x) ∧ Real.exp ((4 * ↑q - 2) * Gd q 0 0 x) ≤ 2 -/ constructor <;> linarith
  have th q (a : 2 ≤ q ∧ q < 11) : -0.0000002 ≤ Th q x ∧ Th q x ≤ 0.0000002 := by
    obtain ⟨_,_⟩ := m q a; obtain ⟨_,_⟩ := e 0 (by omega); unfold Th; /-> left✝¹ : -1e-7 ≤ Gd q 0 0 x;  right✝¹ : Gd q 0 0 x ≤ 1e-7;  left✝ : 0.99 ≤ Ex 0 x;  right✝ : Ex 0 x ≤ 2  ⊢ -2e-7 ≤ Gd q 0 0 x * Ex 0 x ∧ Gd q 0 0 x * Ex 0 x ≤ 2e-7 -/ constructor <;> nlinarith
  have S {f : ℕ → ℝ} (c) (h : ∀ l < 3, f l ≤ c) : ∑ l ∈ range 3, f l ≤ 3*c := by simpa using sum_le_sum fun l hl => h l (mem_range.1 hl)
  have gq q (a : q < 2) : Gq q x ≤ 3*0.0001 := S _ fun l _ => by obtain ⟨_,_⟩ := s q l 1 (by omega); /-> q : ℕ;  a : q < 2;  l : ℕ;  x✝ : l < 3;  left✝ : -1e-4 ≤ Gd q l 1 x;  right✝ : Gd q l 1 x ≤ 1e-4  ⊢ Gd q l 1 x ^ 2 ≤ 1e-4 -/ nlinarith
  obtain ⟨w0,w1⟩ := e 1 (by omega)
  --> w0 : 0.99 ≤ Ex 1 x;  w1 : Ex 1 x ≤ 2
  refine ⟨⟨?_,fun k hk => ?_⟩,?_⟩
  --> ⊢ -FF 2 x ≤ 0.995
  · show - -∑ l ∈ range 3, Th (5+l) x ≤ _
    --> ⊢ - -∑ l ∈ range 3, Th (5 + l) x ≤ 0.995
    linarith [S _ fun l _ => (th (5+l) (by omega)).2]
  --> h : 64 ≤ |x.ofLp k✝|;  far : ∀ (c : Space), |c.ofLp k✝| ≤ 8 → 3136 ≤ r2 c x;  k : ℕ;  hk : k < 3
  --> ⊢ 0 ≤ FF (k + 3) x + 1e-6
  · show 0 ≤ Gd (k+8) 0 0 x-Ex 1 x*Th (k+2) x+_
    --> ⊢ 0 ≤ Gd (k + 8) 0 0 x - Ex 1 x * Th (k + 2) x + 1e-6
    nlinarith [(m (k+8) (by omega)).1,(th (k+2) (by omega)).2]
  --> ⊢ mu - FF 1 x ≤ rU 0
  have p : ∑ j ∈ range 5, chg j*PL j x ≤ 16*56⁻¹ := by
    rw [← chgs,sum_mul]; refine sum_le_sum fun j _ => mul_le_mul_of_nonneg_left ?_ (chg0 j)
    --> j : ℕ;  x✝ : j ∈ range 5  ⊢ PL j x ≤ 56⁻¹
    have := far (NC j) (by show |nuc j k| ≤ 8; unfold nuc; /-> ⊢ |if ↑k = 0 then if j = 0 then 3.078 else if j = 1 then 0.45 else if j = 2 then -2.193 else if j = 3 then 0.812 else -4.422 else if ↑k = 1 then if j = 0 then 1.452 else if j = 1 then -0.647 else if j = 2 then 0.302 else if j = 3 then -2.544 else 1.505 else 0| ≤ 8 -/ split_ifs <;> norm_num [abs_le])
    --> this : 3136 ≤ r2 (NC j) x
    rw [PL_e,pl]; gcongr; apply Real.le_sqrt_of_sq_le; /-> ⊢ 56 ^ 2 ≤ r2 (NC j) x + 1e-4 ^ 2 -/ linarith
  have l : bnd-0.3 ≤ LL x := by
    have := S (f := fun l => -Th (2+l) x) 0.001 fun l _ => by linarith [th (2+l) (by omega)]
    --> this : ∑ l ∈ range 3, -Th (2 + l) x ≤ 3 * 1e-3
    rw [sum_neg_distrib] at this
    --> this : -∑ x_1 ∈ range 3, Th (2 + x_1) x ≤ 3 * 1e-3
    unfold LL; /-> ⊢ bnd - 0.3 ≤ bnd + ∑ l ∈ range 3, Th (2 + l) x - ∑ j ∈ range 5, chg j * PL j x - 0.4975 * (∑ l ∈ range 3, Gd 0 l 2 x + Gq 0 x) - 0.5 * Gq 1 x -/ linarith [gq 0 (by omega),gq 1 (by omega),S _ fun l _ => (s 0 l 2 (by omega)).2]
  show mu-Ex 1 x*LL x ≤ _; /-> ⊢ mu - Ex 1 x * LL x ≤ rU 0 -/ nlinarith
lemma cover (F : Facts) {x : Space} (z : 0 ≤ x 2) (h : ∀ k, |x k| < 64) : ∃ c < ncell, Bx (co c) (ch c) x ∧ ∀ j < 6, 0 ≤ FF j x+av (wt (co c) (ch c) x) (fun a => cd c j a) := by
  have lf := leaves F
  --> lf : ∀ j < nleaf, leafP (lnode j) = 0
  obtain ⟨T,-,-,-,-,-,-,⟨-,-,-,-,n0,h0,o0⟩,-,-,-,tr,-⟩ := F
  --> T : ∀ q < 11, ∀ t < cnt q, 0 < ta (off q + t);  n0 : 0 < nnode;  h0 : nh 0 = 128
  --> o0 : ∀ k < 3, no 0 k = -64
  --> tr : ∀ i < nnode, no i 2 + nh i ≤ 0 ∨ (i < kid i ∧ ∀ a < 8, kid i + a < nnode ∧ nh (kid i + a) = nh i / 2 ∧ ∀ k < 3, no (kid i + a) k = no i k + nh i / 2 * ↑(bit a k)) ∨ lidx i < nleaf ∧ lnode (lidx i) = i ∧ 0 < nh i ∧ cel i < ncell ∧ ∀ k < 3, co (cel i) k ≤ no i k ∧ no i k + nh i ≤ co (cel i) k + ch (cel i)
  by_contra N
  --> N : ¬∃ c < ncell, Bx (co c) (ch c) x ∧ ∀ j < 6, 0 ≤ FF j x + av (wt (co c) (ch c) x) fun a => cd c j a
  --> ⊢ False
  have K d : ∀ i < nnode, nnode ≤ i+d → ¬∀ k : Fin 3, no i k ≤ x k ∧ x k < no i k+nh i := by
    induction d with
    --> ⊢ ∀ i < nnode, nnode ≤ i + 0 → ¬∀ (k : Fin 3), no i ↑k ≤ x.ofLp k ∧ x.ofLp k < no i ↑k + nh i
    | zero => intros; /-> a✝¹ : i✝ < nnode;  a✝ : nnode ≤ i✝ + 0  ⊢ ¬∀ (k : Fin 3), no i✝ ↑k ≤ x.ofLp k ∧ x.ofLp k < no i✝ ↑k + nh i✝ -/ omega
    | succ d ih =>
      --> ih : ∀ i < nnode, nnode ≤ i + d → ¬∀ (k : Fin 3), no i ↑k ≤ x.ofLp k ∧ x.ofLp k < no i ↑k + nh i
      --> ⊢ ∀ i < nnode, nnode ≤ i + (d + 1) → ¬∀ (k : Fin 3), no i ↑k ≤ x.ofLp k ∧ x.ofLp k < no i ↑k + nh i
      intro i hi l b
      --> i : ℕ;  hi : i < nnode;  l : nnode ≤ i + (d + 1)
      --> b : ∀ (k : Fin 3), no i ↑k ≤ x.ofLp k ∧ x.ofLp k < no i ↑k + nh i  ⊢ False
      rcases tr i hi with a|⟨a,c⟩|⟨a,e,p,c,s⟩
      --> a : no i 2 + nh i ≤ 0
      · have : x 2 < no i 2+nh i := (b 2).2
        linarith
      --> a : i < kid i
      --> c : ∀ a < 8, kid i + a < nnode ∧ nh (kid i + a) = nh i / 2 ∧ ∀ k < 3, no (kid i + a) k = no i k + nh i / 2 * ↑(bit a k)
      · have B (k : Fin 3) : ∃ t : Fin 2, no i k+nh i/2*(t:ℕ) ≤ x k ∧ x k < no i k+nh i/2*(t:ℕ)+nh i/2 := by
          by_cases q : x k < no i k+nh i/2
          --> q : x.ofLp k < no i ↑k + nh i / 2
          · exact ⟨0,by simp [q,b k]⟩
          --> q : ¬x.ofLp k < no i ↑k + nh i / 2
          · refine ⟨1,?_,?_⟩ <;> simp <;> linarith [b k]
        choose t ht using B
        --> t : Fin 3 → Fin 2
        --> ht : ∀ (k : Fin 3), no i ↑k + nh i / 2 * ↑↑(t k) ≤ x.ofLp k ∧ x.ofLp k < no i ↑k + nh i / 2 * ↑↑(t k) + nh i / 2
        obtain ⟨v,hv,e⟩ := (by decide : ∀ a b c : Fin 2, ∃ v < 8, bit v 0 = a ∧ bit v 1 = b ∧ bit v 2 = c) (t 0) (t 1) (t 2)
        --> v : ℕ;  hv : v < 8;  e : bit v 0 = ↑(t 0) ∧ bit v 1 = ↑(t 1) ∧ bit v 2 = ↑(t 2)
        obtain ⟨c1,c2,c3⟩ := c v hv
        --> c1 : kid i + v < nnode;  c2 : nh (kid i + v) = nh i / 2
        --> c3 : ∀ k < 3, no (kid i + v) k = no i k + nh i / 2 * ↑(bit v k)
        refine ih _ c1 (by omega) fun k => ?_
        --> k : Fin 3  ⊢ no (kid i + v) ↑k ≤ x.ofLp k ∧ x.ofLp k < no (kid i + v) ↑k + nh (kid i + v)
        rw [c2,c3 k k.2,show bit v k = t k by fin_cases k; exacts [e.1,e.2.1,e.2.2]]; /-> ⊢ no i ↑k + nh i / 2 * ↑↑(t k) ≤ x.ofLp k ∧ x.ofLp k < no i ↑k + nh i / 2 * ↑↑(t k) + nh i / 2 -/ exact ht k
      --> a : lidx i < nleaf;  e : lnode (lidx i) = i;  p : 0 < nh i;  c : cel i < ncell
      --> s : ∀ k < 3, co (cel i) k ≤ no i k ∧ no i k + nh i ≤ co (cel i) k + ch (cel i)
      · exact N ⟨_,c,fun k => by constructor <;> linarith [s k k.2,b k],fun j hj => leaf_ok T (e ▸ lf _ a) p hj b⟩
  exact K nnode 0 n0 (by omega) fun k => by rw [h0,o0 k k.2]; /-> k : Fin 3  ⊢ -64 ≤ x.ofLp k ∧ x.ofLp k < -64 + 128 -/ constructor <;> linarith [abs_lt.1 (h k)]
lemma loc (F : Facts) (x : Space) : Gx x ∧ ∃ (l : ℕ → ℝ) (v : ℕ → ℕ), Pr l ∧ (∀ a < 8, v a < nv) ∧ mu-FF 1 x ≤ av l (fun a => rU (v a)) ∧
    ((∀ a, v a = 0) ∨ av l (fun a => rW (v a)) ≤ Ex 1 x ∧ Cloud x l (fun a => sp (rP (v a))) (fun a => rW (v a)) (fun a => rS (v a)) (fun a => rG (v a))) := by
  obtain ⟨-,-,-,-,-,-,-,⟨-,-,n0,-⟩,-,C,-⟩ := id F
  --> n0 : 0 < nv
  --> C : ∀ c < ncell, 0 < ch c ∧ 0 < clo c ∧ ∀ s < 2, ∀ a < 8, vid c s a < nv ∧ clo c ≤ cw c a ∧ cw c a ≤ crat c * clo c ∧ rW (vid c s a) = cw c a ∧ cu c a ≤ rU (vid c s a) ∧ crat c * ch c ^ 2 / 4 ≤ rS (vid c s a) ∧ (crat c - 1) * ch c / 4 ≤ rG (vid c s a) ∧ ∀ k < 3, rP (vid c s a) k = sgn s k * (co c k + ch c * ↑(bit a k))
  by_cases! h : ∃ k, 64 ≤ |x k|
  --> h : ∃ k, 64 ≤ |x.ofLp k|
  · obtain ⟨k,h⟩ := h
    --> k : Fin 3;  h : 64 ≤ |x.ofLp k|
    have p : Pr fun _ => 1/8 := by norm_num [Pr]
    --> p : Pr fun x => 1 / 8
    exact ⟨(outs F h).1,_,fun _ => 0,p,fun _ _ => n0,by rw [p.cn]; exact (outs F h).2,.inl fun _ => rfl⟩
  --> h : ∀ (k : Fin 3), |x.ofLp k| < 64
  obtain ⟨s,hs,y,y0,e,f⟩ : ∃ s < 2, ∃ y : Space, 0 ≤ y 2 ∧ (∀ k : Fin 3, x k = sgn s k*y k) ∧ ∀ j, FF j y = FF j x := by
    rcases le_total 0 (x 2) with z|z
    --> z : 0 ≤ x.ofLp 2
    · exact ⟨0,by omega,x,z,by norm_num [sgn],fun _ => rfl⟩
    --> z : x.ofLp 2 ≤ 0
    · exact ⟨1,by omega,!₂[x 0,x 1,-x 2],by simpa,fun k => by fin_cases k <;> simp [sgn] <;> norm_num,fun j => FF_m j x⟩
  have sg k : |sgn s k| = 1 := by unfold sgn; /-> ⊢ |if s = 1 ∧ k = 2 then -1.0 else 1.0| = 1 -/ split_ifs <;> norm_num
  obtain ⟨c,hc,b,H⟩ := cover F y0 fun k => by simpa [e,sg] using h k
  --> c : ℕ;  hc : c < ncell;  b : Bx (co c) (ch c) y
  --> H : ∀ j < 6, 0 ≤ FF j y + av (wt (co c) (ch c) y) fun a => cd c j a
  obtain ⟨h0,l0,V⟩ := C c hc
  --> h0 : 0 < ch c;  l0 : 0 < clo c
  --> V : ∀ s < 2, ∀ a < 8, vid c s a < nv ∧ clo c ≤ cw c a ∧ cw c a ≤ crat c * clo c ∧ rW (vid c s a) = cw c a ∧ cu c a ≤ rU (vid c s a) ∧ crat c * ch c ^ 2 / 4 ≤ rS (vid c s a) ∧ (crat c - 1) * ch c / 4 ≤ rG (vid c s a) ∧ ∀ k < 3, rP (vid c s a) k = sgn s k * (co c k + ch c * ↑(bit a k))
  choose v1 v2 v3 v4 v5 v6 v7 v8 using V s hs
  --> v1 : ∀ a < 8, vid c s a < nv;  v2 : ∀ a < 8, clo c ≤ cw c a;  v3 : ∀ a < 8, cw c a ≤ crat c * clo c
  --> v4 : ∀ a < 8, rW (vid c s a) = cw c a;  v5 : ∀ a < 8, cu c a ≤ rU (vid c s a)
  --> v6 : ∀ a < 8, crat c * ch c ^ 2 / 4 ≤ rS (vid c s a)
  --> v7 : ∀ a < 8, (crat c - 1) * ch c / 4 ≤ rG (vid c s a)
  --> v8 : ∀ a < 8, ∀ k < 3, rP (vid c s a) k = sgn s k * (co c k + ch c * ↑(bit a k))
  have p := wt_p b h0
  --> p : Pr (wt (co c) (ch c) y)
  simp only [f] at H
  --> H : ∀ j < 6, 0 ≤ FF j x + av (wt (co c) (ch c) y) fun a => cd c j a
  refine ⟨⟨?_,fun k hk => ?_⟩,_,vid c s,p,v1,?_,.inr ⟨?_,mkcloud b h0 (z := fun k => sgn s k) (fun k => by rw [← sq_abs,sg,one_pow]) e l0 (r := crat c) (fun a h => by rw [v4 a h]; exact ⟨v2 a h,v3 a h,v6 a h,v7 a h⟩) fun a h k => v8 a h k k.2⟩⟩
  --> ⊢ -FF 2 x ≤ 0.995
  · have := H 2 (by omega); simp [cd,p.cn] at this; /-> this : 0 ≤ FF 2 x + 0.995 -/ linarith
  --> k : ℕ;  hk : k < 3  ⊢ 0 ≤ FF (k + 3) x + 1e-6
  · simpa [cd,p.cn] using H (k+3) (by omega)
  --> ⊢ mu - FF 1 x ≤ av (wt (co c) (ch c) y) fun a => rU (vid c s a)
  · have := H 1 (by omega); simp [cd,av_s,p.cn] at this; /-> this : 0 ≤ FF 1 x + (av (wt (co c) (ch c) y) (cu c) - mu) -/ linarith [p.le v5]
  --> ⊢ (av (wt (co c) (ch c) y) fun a => rW (vid c s a)) ≤ Ex 1 x
  · have := H 0 (by omega); have q := p.le fun a h => (v4 a h).le
    --> this : 0 ≤ FF 0 x + av (wt (co c) (ch c) y) fun a => cd c 0 a
    --> q : (av (wt (co c) (ch c) y) fun a => rW (vid c s a)) ≤ av (wt (co c) (ch c) y) (cw c)
    simp [cd,av,FF] at this; /-> this : ∑ x ∈ range 8, wt (co c) (ch c) y x * cw c x ≤ Ex 1 x -/ exact q.trans this
lemma pairs (F : Facts) (x : Cf 17) (ne : ∀ i j, j ≠ i → x i ≠ x j) : 17*mu ≤ ∑ i, (FF 1 (x i)+Ex 1 (x i)*∑ j, 1/‖x i-x j‖) := by
  choose l v p hv U C using fun i => (loc F (x i)).2
  --> l : Fin 17 → ℕ → ℝ;  v : Fin 17 → ℕ → ℕ;  p : ∀ (i : Fin 17), Pr (l i)
  --> hv : ∀ (i : Fin 17), ∀ a < 8, v i a < nv
  --> U : ∀ (i : Fin 17), mu - FF 1 (x i) ≤ av (l i) fun a => rU (v i a)
  --> C : ∀ (i : Fin 17), (∀ (a : ℕ), v i a = 0) ∨ (av (l i) fun a => rW (v i a)) ≤ Ex 1 (x i) ∧ Cloud (x i) (l i) (fun a => sp (rP (v i a))) (fun a => rW (v i a)) (fun a => rS (v i a)) fun a => rG (v i a)
  obtain ⟨-,-,-,-,-,-,-,-,-,-,k0,-,pk,-⟩ := F
  --> k0 : ∀ j < nv, kn 0 j = 0
  --> pk : ∀ b < nv / 256 + 1, ∀ i < nv / 3 + 1, prow (nv - 1 - 3 * i) (nv - 2 - 3 * i) (nv - 3 - 3 * i) (256 * b) (min 256 (nv - 3 * i - 256 * b)) = 0
  replace pk := prow_p pk
  --> pk : ∀ i < nv, ∀ j < i + 1, pok i j = 0
  have vk {a b} (ha : a < nv) (hb : b < nv) : VK a b := by
    rcases le_total a b with h|h; /-> h : a ≤ b -/ exacts [(pok_k (pk b hb a (by omega))).sy,pok_k (pk a ha b (by omega))]
  have z {j} (h : j < nv) : KV 0 j ≤ 0 := by simpa [k0 j h] using KV_le 0 j
  let f i k := av (l i) fun a => rF (v i a) k
  let u i := av (l i) fun a => ru (v i a)
  have sw (l : ℕ → ℝ) (g : ℕ → ℕ → ℝ) : av l (fun a => ∑ k ∈ range 48, g a k) = ∑ k ∈ range 48, av l fun a => g a k := by simp only [av,mul_sum]; /-> ⊢ ∑ x ∈ range 8, ∑ i ∈ range 48, l x * g x i = ∑ k ∈ range 48, ∑ x ∈ range 8, l x * g x k -/ exact sum_comm
  let R i j := Ex 1 (x i)*(1/‖x i-x j‖)
  have P i j (n : j ≠ i) : (∑ k ∈ range 48, f i k*f j k)+u i+u j ≤ R i j+R j i := by
    have e : av (l i) (fun a => av (l j) fun b => KV (v i a) (v j b)) = (∑ k ∈ range 48, f i k*f j k)+u i+u j := by simp only [KV,av_a,sw,av_l,av_r,(p _).cn,f,u]
    rw [← e]
    --> ⊢ (av (l i) fun a => av (l j) fun b => KV (v i a) (v j b)) ≤ R i j + R j i
    have Z (h : ∀ a < 8, ∀ b < 8, KV (v i a) (v j b) ≤ 0) : av (l i) (fun a => av (l j) fun b => KV (v i a) (v j b)) ≤ R i j+R j i :=
      ((p i).le fun a ha => (p j).le (h a ha)).trans (by simp only [(p _).cn,R,Ex]; /-> h : ∀ a < 8, ∀ b < 8, KV (v i a) (v j b) ≤ 0  ⊢ 0 ≤ Real.exp ((4 * ↑1 - 2) * Gd 1 0 0 (x i)) * (1 / ‖x i - x j‖) + Real.exp ((4 * ↑1 - 2) * Gd 1 0 0 (x j)) * (1 / ‖x j - x i‖) -/ positivity)
    rcases C i with h|⟨wi,ci⟩
    --> h : ∀ (a : ℕ), v i a = 0
    · exact Z fun a _ b hb => by rw [h]; /-> a : ℕ;  x✝ : a < 8;  b : ℕ;  hb : b < 8  ⊢ KV 0 (v j b) ≤ 0 -/ exact z (hv j b hb)
    --> wi : (av (l i) fun a => rW (v i a)) ≤ Ex 1 (x i)
    --> ci : Cloud (x i) (l i) (fun a => sp (rP (v i a))) (fun a => rW (v i a)) (fun a => rS (v i a)) fun a => rG (v i a)
    rcases C j with h|⟨wj,cj⟩
    --> h : ∀ (a : ℕ), v j a = 0
    · exact Z fun a ha b _ => by rw [h,KV_c]; /-> a : ℕ;  ha : a < 8;  b : ℕ;  x✝ : b < 8  ⊢ KV 0 (v i a) ≤ 0 -/ exact z (hv i a ha)
    --> wj : (av (l j) fun a => rW (v j a)) ≤ Ex 1 (x j)
    --> cj : Cloud (x j) (l j) (fun a => sp (rP (v j a))) (fun a => rW (v j a)) (fun a => rS (v j a)) fun a => rG (v j a)
    have A := (halfp (p i) (p j) ci cj (ne i j n) fun a ha b hb => vk (hv i a ha) (hv j b hb)).trans (mul_le_mul_of_nonneg_right wi (by positivity))
    --> A : (av (l i) fun a => rW (v i a) * av (l j) fun b => KV (v i a) (v j b) / (rW (v i a) + rW (v j b))) ≤ Ex 1 (x i) * (1 / ‖x i - x j‖)
    have B := (halfp (p j) (p i) cj ci (ne i j n).symm fun a ha b hb => vk (hv j a ha) (hv i b hb)).trans (mul_le_mul_of_nonneg_right wj (by positivity))
    --> B : (av (l j) fun a => rW (v j a) * av (l i) fun b => KV (v j a) (v i b) / (rW (v j a) + rW (v i b))) ≤ Ex 1 (x j) * (1 / ‖x j - x i‖)
    refine le_of_eq_of_le ?_ (add_le_add A B)
    --> ⊢ … = (av (l i) fun a => rW (v i a) * av (l j) fun b => KV (v i a) (v j b) / (rW (v i a) + rW (v j b))) + av (l j) fun a => rW (v j a) * av (l i) fun b => KV (v j a) (v i b) / (rW (v j a) + rW (v i b))
    simp only [av,mul_sum]; conv_rhs => arg 2; rw [sum_comm]
    --> ⊢ ∑ x ∈ range 8, ∑ i_1 ∈ range 8, l i x * (l j i_1 * KV (v i x) (v j i_1)) = ∑ x ∈ range 8, ∑ i_1 ∈ range 8, l i x * (rW (v i x) * (l j i_1 * (KV (v i x) (v j i_1) / (rW (v i x) + rW (v j i_1))))) + ∑ y ∈ range 8, ∑ x ∈ range 8, l j x * (rW (v j x) * (l i y * (KV (v j x) (v i y) / (rW (v j x) + rW (v i y)))))
    simp only [← sum_add_distrib]; refine sum_congr rfl fun a ha => sum_congr rfl fun b hb => ?_
    --> a : ℕ;  ha : a ∈ range 8;  b : ℕ;  hb : b ∈ range 8
    --> ⊢ l i a * (l j b * KV (v i a) (v j b)) = l i a * (rW (v i a) * (l j b * (KV (v i a) (v j b) / (rW (v i a) + rW (v j b))))) + l j b * (rW (v j b) * (l i a * (KV (v j b) (v i a) / (rW (v j b) + rW (v i a)))))
    obtain ⟨-,_,_,-,c,-⟩ := ci; obtain ⟨-,_,_,-,d,-⟩ := cj
    --> w✝³ w✝² : ℝ
    --> c : ∀ a < 8, 0 < (fun a => rW (v i a)) a ∧ w✝³ ≤ (fun a => rS (v i a)) a ∧ w✝² ≤ (fun a => rG (v i a)) a
    --> w✝¹ w✝ : ℝ
    --> d : ∀ a < 8, 0 < (fun a => rW (v j a)) a ∧ w✝¹ ≤ (fun a => rS (v j a)) a ∧ w✝ ≤ (fun a => rG (v j a)) a
    have : 0 < rW (v i a) := (c a (mem_range.1 ha)).1
    have : 0 < rW (v j b) := (d b (mem_range.1 hb)).1
    rw [KV_c (v j b)]; field_simp; /-> ⊢ l i a * l j b * KV (v i a) (v j b) * (rW (v i a) + rW (v j b)) * (rW (v j b) + rW (v i a)) = l i a * l j b * KV (v i a) (v j b) * (rW (v i a) * (rW (v j b) + rW (v i a)) + rW (v j b) * (rW (v i a) + rW (v j b))) -/ ring
  have J i : mu-FF 1 (x i) ≤ 16*u i-(∑ k ∈ range 48, f i k*f i k)/2 := by
    have j k : f i k*f i k ≤ av (l i) fun a => rF (v i a) k^2 := by
      have := (p i).le (f := fun a => 2*f i k*rF (v i a) k-f i k^2) (g := fun a => rF (v i a) k^2) fun a _ => by linarith [sq_nonneg (rF (v i a) k-f i k)]
      --> this : (av (l i) fun a => 2 * f i k * rF (v i a) k - f i k ^ 2) ≤ av (l i) fun a => rF (v i a) k ^ 2
      rw [av_s,av_l,(p i).cn] at this; change 2*f i k*f i k-_ ≤ _ at this; /-> this : 2 * f i k * f i k - f i k ^ 2 ≤ av (l i) fun a => rF (v i a) k ^ 2 -/ linarith
    have := U i; simp only [rU,div_eq_mul_inv,av_s,av_l,av_r,sw] at this
    --> this : mu - FF 1 (x i) ≤ (16 * av (l i) fun a => ru (v i a)) - (∑ k ∈ range 48, av (l i) fun a => rF (v i a) k ^ 2) * 2⁻¹
    linarith [sum_le_sum (s := range 48) fun k _ => j k]
  have Q i j : (∑ k ∈ range 48, f i k*f j k)+u i+u j ≤ R i j+R j i+if j = i then 34*u i+2*FF 1 (x i)-2*mu else 0 := by
    split_ifs with h
    --> h : j = i
    --> ⊢ ∑ k ∈ range 48, f i k * f j k + u i + u j ≤ R i j + R j i + (34 * u i + 2 * FF 1 (x i) - 2 * mu)
    · rw [h,show R i i = 0 by simp [R]]; /-> ⊢ ∑ k ∈ range 48, f i k * f i k + u i + u i ≤ 0 + 0 + (34 * u i + 2 * FF 1 (x i) - 2 * mu) -/ linarith [J i]
    --> h : ¬j = i  ⊢ ∑ k ∈ range 48, f i k * f j k + u i + u j ≤ R i j + R j i + 0
    · linarith [P i j h]
  have S := sum_le_sum (s := univ) fun i _ => sum_le_sum (s := univ) fun j _ => Q i j
  --> S : ∑ i, ∑ i_1, (∑ k ∈ range 48, f i k * f i_1 k + u i + u i_1) ≤ ∑ i, ∑ i_1, (R i i_1 + R i_1 i + if i_1 = i then 34 * u i + 2 * FF 1 (x i) - 2 * mu else 0)
  have N : 0 ≤ ∑ i, ∑ j, ∑ k ∈ range 48, f i k*f j k := by
    simp only [sum_comm (t := range 48),← sum_mul_sum]; /-> ⊢ 0 ≤ ∑ x ∈ range 48, (∑ i, f i x) * ∑ i, f i x -/ exact sum_nonneg fun _ _ => mul_self_nonneg _
  simp [sum_add_distrib,← mul_sum] at S
  --> S : ∑ x, ∑ x_1, ∑ k ∈ range 48, f x k * f x_1 k + 17 * ∑ x, u x + 17 * ∑ x, u x ≤ ∑ x, ∑ x_1, R x x_1 + ∑ x, ∑ x_1, R x_1 x + (34 * ∑ x, u x + 2 * ∑ i, FF 1 (x i) - 17 * (2 * mu))
  rw [sum_comm (f := fun i j => R j i)] at S
  --> S : … ≤ ∑ x, ∑ x_1, R x x_1 + ∑ y, ∑ x, R y x + …
  simp only [sum_add_distrib,mul_sum]; change _ ≤ _+∑ i, ∑ j, R i j; /-> ⊢ 17 * mu ≤ ∑ x_1, FF 1 (x x_1) + ∑ i, ∑ j, R i j -/ linarith
lemma Gd_e (q x) : Gd q 0 0 x = ∑ t ∈ range (cnt q), tc (off q+t)*ga (ta (off q+t)) (x-sp (cen (off q+t))) := by
  unfold Gd GG; refine sum_congr rfl fun t _ => ?_
  --> t : ℕ;  x✝ : t ∈ range (cnt q)
  --> ⊢ tc (off q + t) * g1 (off q + t) 0 (dl 0 0 0) (x.ofLp 0) * g1 (off q + t) 1 (dl 0 1 0) (x.ofLp 1) * g1 (off q + t) 2 (dl 0 2 0) (x.ofLp 2) = …
  rw [ga,← r2_eq]; simp [g1,dl,herm,r2,sp,Fin.sum_univ_three,mul_add,Real.exp_add]; ring
lemma ga_t {a} (h : 0 < a) (c : ℝ) (C : Space) : HI (fun x => c*ga a (x-C)) (c*gvol a) :=
  ⟨((ga_i h).1.comp_sub_right C).const_mul c,by rw [integral_const_mul,integral_sub_right_eq_self (ga a),(ga_i h).2]; /-> ⊢ c * gv a = c * gvol a -/ rfl⟩
lemma ov_i {u v} (a : 0 < ta u) (b : 0 < ta v) : HI (fun x => tc u*ga (ta u) (x-sp (cen u))*(tc v*ga (ta v) (x-sp (cen v)))) (ovl u v) := by
  convert ga_t (add_pos a b) (tc u*tc v*Real.exp (-(ta u*ta v/(ta u+ta v))*∑ k ∈ range 3, (cen u k-cen v k)^2)) (sp fun k => (ta u*cen u k+ta v*cen v k)/(ta u+ta v)) using 1
  --> ⊢ … = fun x => tc u * tc v * Real.exp (-(ta u * ta v / (ta u + ta v)) * ∑ k ∈ range 3, (cen u k - cen v k) ^ 2) * ga (ta u + ta v) (x - sp fun k => (ta u * cen u k + ta v * cen v k) / (ta u + ta v))
  · ext x; rw [mul_mul_mul_comm,mul_assoc (tc u*tc v)]; simp only [ga,← Real.exp_add,← r2_eq]; congr 2
    --> x : Space
    --> ⊢ -ta u * r2 (sp (cen u)) x + -ta v * r2 (sp (cen v)) x = -(ta u * ta v / (ta u + ta v)) * … + -(ta u + ta v) * r2 (sp …) x
    simp [r2,sp,Fin.sum_univ_three,sum_range_succ]; field_simp; ring
  --> ⊢ ovl u v = tc u * tc v * Real.exp (-(ta u * ta v / (ta u + ta v)) * ∑ k ∈ range 3, (cen u k - cen v k) ^ 2) * gvol (ta u + ta v)
  · unfold ovl; /-> ⊢ tc u * tc v * (… * gvol (ta u + ta v)) = tc u * tc v * Real.exp (-(ta u * ta v / (ta u + ta v)) * ∑ k ∈ range 3, (cen u k - cen v k) ^ 2) * gvol (ta u + ta v) -/ ring
lemma hi_r {f : ℕ → Space → ℝ} {a : ℕ → ℝ} (n) (h : ∀ j < n, HI (f j) (a j)) : HI (fun x => ∑ j ∈ range n, f j x) (∑ j ∈ range n, a j) := by
  have k j (l : j ∈ range n) := h j (mem_range.1 l)
  --> k : ∀ j ∈ range n, HI (f j) (a j)
  exact ⟨integrable_finset_sum _ fun j l => (k j l).1,(integral_finset_sum _ fun j l => (k j l).1).trans (sum_congr rfl fun j l => (k j l).2)⟩
lemma final (F : Facts) {I} (hI : bnd ≤ I) : ¬Claim I := by
  obtain ⟨T,A,B,R1,R2,-,-,⟨tr,-⟩,-⟩ := id F
  --> T : ∀ q < 11, ∀ t < cnt q, 0 < ta (off q + t)
  --> A : ∀ k < 3, cnt (2 + k) = 8 ∧ cnt (5 + k) = 8 ∧ off (2 + k) = 8 * k ∧ off (5 + k) = 24 + 8 * k ∧ 0 < nz k ∧ 0 < trc k ∧ rr k 0 = 0
  --> B : ∀ k < 3, ∀ j < 8, 0 < tc (24 + 8 * k + j) ∧ 0 < tc (8 * k + j) ∧ 0 < ta (8 * k + j) ∧ ta (8 * k) ≤ ta (8 * k + j) ∧ tc (8 * k + j) ≤ ta (8 * k + j) * tc (24 + 8 * k + j) ∧ ta (24 + 8 * k + j) = ta (8 * k + j)
  --> R1 : ∀ k < 3, ∀ i < nstep, 0 ≤ rr k i ∧ rr k i ≤ rr k (i + 1) ∧ (i + 1 = knot k ∨ rv k i + rsl k i * (rr k (i + 1) - rr k i) ≤ rv k (i + 1)) ∧ rsum 0 k 0 (rr k i) + 2 * (rr k (i + 1) * (|rv k i| + |rsl k i| * (rr k (i + 1) - rr k i))) ^ 2 / rsum 24 k 0 (rr k (i + 1)) ≤ 3 * rv k i + rr k i * rsl k i - 4 * |rsl k i| * (rr k (i + 1) - rr k i)
  --> R2 : ∀ k < 3, 0 ≤ rr k nstep ∧ 5 ≤ ta (8 * k) * rr k nstep ^ 2 ∧ rr k nstep ^ 3 * rv k nstep ≤ -2 * rr k nstep * (tc (24 + 8 * k) * Real.exp (-ta (8 * k) * rr k nstep ^ 2)) ∧ rsum 0 k (ta (8 * k)) (rr k nstep) ≤ 2 * ta (8 * k) * tc (24 + 8 * k)
  --> tr : 2 * ∑ k ∈ range 3, trc k < 17 * mu
  choose a1 a2 a3 a4 a5 a6 a7 using fun k : Fin 3 => A k k.2
  --> a1 : ∀ (k : Fin 3), cnt (2 + ↑k) = 8;  a2 : ∀ (k : Fin 3), cnt (5 + ↑k) = 8
  --> a3 : ∀ (k : Fin 3), off (2 + ↑k) = 8 * ↑k;  a4 : ∀ (k : Fin 3), off (5 + ↑k) = 24 + 8 * ↑k
  --> a5 : ∀ (k : Fin 3), 0 < nz ↑k;  a6 : ∀ (k : Fin 3), 0 < trc ↑k;  a7 : ∀ (k : Fin 3), rr (↑k) 0 = 0
  choose p1 p2 p3 p4 p5 p6 using fun k : Fin 3 => B k k.2
  --> p1 : ∀ (k : Fin 3), ∀ j < 8, 0 < tc (24 + 8 * ↑k + j)
  --> p2 : ∀ (k : Fin 3), ∀ j < 8, 0 < tc (8 * ↑k + j);  p3 : ∀ (k : Fin 3), ∀ j < 8, 0 < ta (8 * ↑k + j)
  --> p4 : ∀ (k : Fin 3), ∀ j < 8, ta (8 * ↑k) ≤ ta (8 * ↑k + j)
  --> p5 : ∀ (k : Fin 3), ∀ j < 8, tc (8 * ↑k + j) ≤ ta (8 * ↑k + j) * tc (24 + 8 * ↑k + j)
  --> p6 : ∀ (k : Fin 3), ∀ j < 8, ta (24 + 8 * ↑k + j) = ta (8 * ↑k + j)
  have ce u k (h : u < 48 ∧ u/8%3 = k) : sp (cen u) = NC k := by
    ext j; show cen u j = nuc k j; rw [cen,if_pos h.1,h.2]; split_ifs with e; simp [e,nuc]; /-> j : Fin 3;  e : ¬↑j = 2  ⊢ nuc k ↑j = nuc k ↑j -/ rfl
  have en (k : Fin 3) x : Gd (2+k) 0 0 x = rs (fun j => tc (8*k+j)) (fun j => ta (8*k+j)) ‖x-NC k‖ := by
    rw [Gd_e,a1,a3]; refine sum_congr rfl fun j h => ?_; rw [mem_range] at h; rw [ce _ k (by omega)]; /-> j : ℕ;  h : j < 8  ⊢ tc (8 * ↑k + j) * ga (ta (8 * ↑k + j)) (x - NC ↑k) = (fun j => tc (8 * ↑k + j)) j * Real.exp (-(fun j => ta (8 * ↑k + j)) j * ‖x - NC ↑k‖ ^ 2) -/ rfl
  have em (k : Fin 3) x : Gd (5+k) 0 0 x = rs (fun j => tc (24+8*k+j)) (fun j => ta (8*k+j)) ‖x-NC k‖ := by
    rw [Gd_e,a2,a4]; refine sum_congr rfl fun j h => ?_; rw [mem_range] at h; rw [ce _ k (by omega),p6 k j h]; /-> j : ℕ;  h : j < 8  ⊢ tc (24 + 8 * ↑k + j) * ga (ta (8 * ↑k + j)) (x - NC ↑k) = (fun j => tc (24 + 8 * ↑k + j)) j * Real.exp (-(fun j => ta (8 * ↑k + j)) j * ‖x - NC ↑k‖ ^ 2) -/ rfl
  have po (k : Fin 3) : Po (fun x => Gd (5+k) 0 0 x) (fun x => Gd (2+k) 0 0 x) (nz k) := by
    simp only [en,em]
    --> ⊢ Po (fun x => rs (fun j => tc (24 + 8 * ↑k + j)) (fun j => ta (8 * ↑k + j)) ‖x - NC ↑k‖) (fun x => rs (fun j => tc (8 * ↑k + j)) (fun j => ta (8 * ↑k + j)) ‖x - NC ↑k‖) (nz ↑k)
    exact mkpo (p1 k) (p2 k) (p3 k) (p5 k) (mkray (a := fun j => ta (8*k+j)) (r := rr k) (v := rv k) (s := rsl k) (K := nstep) (i0 := knot k) (p1 k) (p2 k) (p3 k 0 (by omega)) (p4 k) (a7 k) (by simpa only [rsum,rs,sub_zero,zero_add] using R1 k k.2) (by simpa only [rsum,rs,add_zero,zero_add] using R2 k k.2)) _
  have gb k n (a : k < 3 ∧ n ≤ 2) x : |Gd 1 k n x| ≤ tail 1 0 := tail_b T (by omega) fun _ _ => r2_nn _ _
  have pc j : Continuous (PL j) := by rw [PL_e]; /-> ⊢ Continuous (pl 1e-4 (NC j)) -/ exact (pl_s (by norm_num) _).continuous
  refine upper (w := fun x => Real.exp (2*Gd 1 0 0 x)) (W := fun x => Ex 1 x*(LL x-bnd)) (by fun_prop) (fun _ => by positivity) (C := max (Real.exp (2*tail 1 0)^2) ((Real.exp (2*tail 1 0)*(2*tail 1 0))^2)) (sub_pos.2 tr) (fun x => ?_) (by unfold LL Th Ex Gq; /-> ⊢ Continuous fun x => Real.exp ((4 * ↑1 - 2) * Gd 1 0 0 x) * (bnd + ∑ l ∈ range 3, Gd (2 + l) 0 0 x * Real.exp ((4 * ↑0 - 2) * Gd 0 0 0 x) - ∑ j ∈ range 5, chg j * PL j x - 0.4975 * (∑ l ∈ range 3, Gd 0 l 2 x + ∑ l ∈ range 3, Gd 0 l 1 x ^ 2) - 0.5 * ∑ l ∈ range 3, Gd 1 l 1 x ^ 2 - bnd) -/ fun_prop)
    (fun k x => Gd (2+k) 0 0 x*Real.exp (Gd 1 0 0 x-Gd 0 0 0 x)/√(nz k)) (fun k => trc k) (fun k => by fun_prop) (fun k => ⟨a6 k,?_⟩) (fun f hf => ?_) fun x ne => ?_
  --> x : Space
  --> ⊢ Real.exp (2 * Gd 1 0 0 x) ^ 2 ≤ max (Real.exp (2 * tail 1 0) ^ 2) ((Real.exp (2 * tail 1 0) * (2 * tail 1 0)) ^ 2) ∧ ∀ (k : Fin 3), D (ee k) (fun x => Real.exp (2 * Gd 1 0 0 x)) x ^ 2 ≤ max (Real.exp (2 * tail 1 0) ^ 2) ((Real.exp (2 * tail 1 0) * (2 * tail 1 0)) ^ 2)
  · have b := (le_abs_self _).trans (gb 0 0 (by omega) x)
    --> b : Gd 1 0 0 x ≤ tail 1 0
    refine ⟨le_max_of_le_left (by gcongr),fun k => le_max_of_le_right ?_⟩
    --> k : Fin 3
    --> ⊢ D (ee k) (fun x => Real.exp (2 * Gd 1 0 0 x)) x ^ 2 ≤ (Real.exp (2 * tail 1 0) * (2 * tail 1 0)) ^ 2
    have := gb k 1 (by omega) x
    --> this : |Gd 1 (↑k) 1 x| ≤ tail 1 0
    rw [D_exp (by fun_prop),D_mul (by fun_prop) (by fun_prop),(Gd_d 1 k).1,D_const,zero_mul,zero_add,← sq_abs,abs_mul,abs_mul,Real.abs_exp,abs_two]; /-> ⊢ (Real.exp (2 * Gd 1 0 0 x) * (2 * |Gd 1 (↑k) 1 x|)) ^ 2 ≤ (Real.exp (2 * tail 1 0) * (2 * tail 1 0)) ^ 2 -/ gcongr
  --> k : Fin 3
  --> ⊢ Integrable (fun a => (Gd (2 + ↑k) 0 0 a * Real.exp (Gd 1 0 0 a - Gd 0 0 0 a) / √(nz ↑k)) ^ 2) volume ∧ ∫ (a : Space), (Gd (2 + ↑k) 0 0 a * Real.exp (Gd 1 0 0 a - Gd 0 0 0 a) / √(nz ↑k)) ^ 2 ≤ trc ↑k
  · have i1 := hi_r 8 fun j h => hi_r _ fun t l => ov_i (p3 k j h) (T (8+k) (by omega) t l)
    --> i1 : HI (fun x => ∑ j ∈ range 8, ∑ j_1 ∈ range (cnt (8 + ↑k)), tc (8 * ↑k + j) * ga (ta (8 * ↑k + j)) (x - sp (cen (8 * ↑k + j))) * (tc (off (8 + ↑k) + j_1) * ga (ta (off (8 + ↑k) + j_1)) (x - sp (cen (off (8 + ↑k) + j_1))))) (∑ j ∈ range 8, ∑ j_1 ∈ range (cnt (8 + ↑k)), ovl (8 * ↑k + j) (off (8 + ↑k) + j_1))
    have i2 := hi_r 8 fun j h => ga_t (p3 k j h) (tc (8*k+j)) (sp (cen (8*k+j)))
    --> i2 : HI (fun x => ∑ j ∈ range 8, tc (8 * ↑k + j) * ga (ta (8 * ↑k + j)) (x - sp (cen (8 * ↑k + j)))) (∑ j ∈ range 8, tc (8 * ↑k + j) * gvol (ta (8 * ↑k + j)))
    have e := Gd_e (2+k); rw [a1,a3] at e
    --> e : ∀ (x : Space), Gd (2 + ↑k) 0 0 x = ∑ t ∈ range 8, tc (8 * ↑k + t) * ga (ta (8 * ↑k + t)) (x - sp (cen (8 * ↑k + t)))
    simp only [← sum_mul_sum,← Gd_e,← e] at i1 i2
    --> i1 : HI (fun x => Gd (2 + ↑k) 0 0 x * Gd (8 + ↑k) 0 0 x) …
    --> i2 : HI (fun x => Gd (2 + ↑k) 0 0 x) (∑ j ∈ range 8, tc (8 * ↑k + j) * gvol (ta (8 * ↑k + j)))
    have i3 := (i1.1.fun_add (i2.1.const_mul 0.000001)).div_const (nz k)
    --> i3 : Integrable (fun x => (Gd (2 + ↑k) 0 0 x * Gd (8 + ↑k) 0 0 x + 1e-6 * Gd (2 + ↑k) 0 0 x) / nz ↑k) volume
    have le x : (Gd (2+k) 0 0 x*Real.exp (Gd 1 0 0 x-Gd 0 0 0 x)/√(nz k))^2 ≤ (Gd (2+k) 0 0 x*Gd (8+k) 0 0 x+0.000001*Gd (2+k) 0 0 x)/nz k := by
      rw [div_pow,Real.sq_sqrt (a5 k).le]; refine div_le_div_of_nonneg_right ?_ (a5 k).le
      --> ⊢ (Gd (2 + ↑k) 0 0 x * Real.exp (Gd 1 0 0 x - Gd 0 0 0 x)) ^ 2 ≤ … + 1e-6 * Gd (2 + ↑k) 0 0 x
      have h : 0 ≤ Gd (k+8) 0 0 x-Ex 1 x*Th (k+2) x+0.000001 := (loc F x).1.2 k k.2
      rw [add_comm k.1,add_comm k.1,Th] at h
      --> h : 0 ≤ Gd (8 + ↑k) 0 0 x - Ex 1 x * (Gd (2 + ↑k) 0 0 x * Ex 0 x) + 1e-6
      have n : 0 ≤ Gd (2+k) 0 0 x := by rw [e]; /-> ⊢ 0 ≤ ∑ t ∈ range 8, tc (8 * ↑k + t) * ga (ta (8 * ↑k + t)) (x - sp (cen (8 * ↑k + t))) -/ exact sum_nonneg fun j h => mul_nonneg (p2 k j (mem_range.1 h)).le (Real.exp_pos _).le
      rw [mul_pow,show Real.exp (Gd 1 0 0 x-Gd 0 0 0 x)^2 = Ex 1 x*Ex 0 x by simp only [Ex0,Ex1,sq,← Real.exp_add]; congr 1; /-> ⊢ Gd 1 0 0 x - Gd 0 0 0 x + (Gd 1 0 0 x - Gd 0 0 0 x) = 2 * Gd 1 0 0 x + -2 * Gd 0 0 0 x -/ ring]
      --> ⊢ Gd (2 + ↑k) 0 0 x ^ 2 * (Ex 1 x * Ex 0 x) ≤ Gd (2 + ↑k) 0 0 x * Gd (8 + ↑k) 0 0 x + 1e-6 * Gd (2 + ↑k) 0 0 x
      linarith [mul_nonneg n h]
    refine ⟨i3.mono' (Continuous.aestronglyMeasurable (by fun_prop)) (.of_forall fun x => by rw [Real.norm_of_nonneg (sq_nonneg _)]; exact le x),(integral_mono_of_nonneg (.of_forall fun x => sq_nonneg _) i3 (.of_forall le)).trans_eq ?_⟩
    --> ⊢ ∫ (a : Space), (Gd (2 + ↑k) 0 0 a * Gd (8 + ↑k) 0 0 a + 1e-6 * Gd (2 + ↑k) 0 0 a) / nz ↑k = trc ↑k
    rw [integral_div,integral_add i1.1 (i2.1.const_mul _),integral_const_mul,i1.2,i2.2]; /-> ⊢ (∑ j ∈ range 8, ∑ j_1 ∈ range (cnt (8 + ↑k)), ovl (8 * ↑k + j) (off (8 + ↑k) + j_1) + 1e-6 * ∑ j ∈ range 8, tc (8 * ↑k + j) * gvol (ta (8 * ↑k + j))) / nz ↑k = trc ↑k -/ rfl
  --> f : Space → ℝ;  hf : TF f
  --> ⊢ (∫ (x : Space), Ex 1 x * (LL x - bnd) * f x ^ 2) - ∑ k, (∫ (x : Space), Gd (2 + ↑k) 0 0 x * Real.exp (Gd 1 0 0 x - Gd 0 0 0 x) / √(nz ↑k) * f x) ^ 2 ≤ ∫ (x : Space), ∑ k, (D (ee k) (fun x => Real.exp (2 * Gd 1 0 0 x)) x * f x + Real.exp (2 * Gd 1 0 0 x) * D (ee k) f x) * D (ee k) f x / 2 - VV nuclei x * (f x * (Real.exp (2 * Gd 1 0 0 x) * f x))
  · have := oneb (Gd_s 1 0 0) (Gd_s 0 0 0) (fun _ => Gd_c _ _ _) (fun _ => Gd_c _ _ _) po (fun x => by simpa [FF,Th,Ex0,sum_mul,sum_range] using (loc F x).1.1) (C := NC) chg0 chgs (fun x => by
      --> x : Space  ⊢ VV nuclei x = ∑ j ∈ range 5, chg j * (1 / ‖x - NC j‖)
      have e j : NC j = !₂[nuc j 0,nuc j 1,nuc j 2] := by ext k; /-> k : Fin 3  ⊢ (NC j).ofLp k = !₂[nuc j 0, nuc j 1, nuc j 2].ofLp k -/ fin_cases k <;> rfl
      norm_num [VV,nuclei,sum_range_succ,e,nuc,chg]; ring) hf
    refine le_of_eq_of_le ?_ this
    --> ⊢ … = (∫ (x : Space), Real.exp (2 * Gd 1 0 0 x) * ((∑ k, Gd (2 + ↑k) 0 0 x) * Real.exp (-2 * Gd 0 0 0 x) - ∑ j ∈ range 5, chg j * pl 1e-4 (NC j) x - 0.4975 * (lap (Gd 0 0 0) x + gr (Gd 0 0 0) x) - 0.5 * gr (Gd 1 0 0) x) * f x ^ 2) - ∑ k, (∫ (x : Space), Gd (2 + ↑k) 0 0 x * (Real.exp (Gd 1 0 0 x - Gd 0 0 0 x) * f x)) ^ 2 / nz ↑k
    congr 1
    --> ⊢ ∫ (x : Space), Ex 1 x * (LL x - bnd) * f x ^ 2 = ∫ (x : Space), …
    · congr 1; ext x; simp only [lap,(Gd_d _ _).2]; simp only [gr,(Gd_d _ _).1,LL,Th,Gq,Ex0,Ex1,PL_e,sum_mul,sum_range (n := 3)]; /-> x : Space  ⊢ (long) -/ ring
    --> ⊢ ∑ k, (∫ (x : Space), Gd (2 + ↑k) 0 0 x * Real.exp (Gd 1 0 0 x - Gd 0 0 0 x) / √(nz ↑k) * f x) ^ 2 = ∑ k, (∫ (x : Space), Gd (2 + ↑k) 0 0 x * (Real.exp (Gd 1 0 0 x - Gd 0 0 0 x) * f x)) ^ 2 / nz ↑k
    · refine sum_congr rfl fun k _ => ?_
      --> k : Fin 3;  x✝ : k ∈ univ
      --> ⊢ (∫ (x : Space), Gd (2 + ↑k) 0 0 x * Real.exp (Gd 1 0 0 x - Gd 0 0 0 x) / √(nz ↑k) * f x) ^ 2 = (∫ (x : Space), Gd (2 + ↑k) 0 0 x * (Real.exp (Gd 1 0 0 x - Gd 0 0 0 x) * f x)) ^ 2 / nz ↑k
      simp only [div_mul_eq_mul_div,integral_div,div_pow,Real.sq_sqrt (a5 k).le,mul_assoc]
  --> x : Cf 17;  ne : ∀ (i j : Fin 17), j ≠ i → x i ≠ x j
  --> ⊢ 17 * mu - 2 * ∑ k ∈ range 3, trc k + 2 * ∑ k, trc ↑k ≤ ∑ i, (Ex 1 (x i) * (LL (x i) - bnd) + Real.exp (2 * Gd 1 0 0 (x i)) * (I + ∑ j, 1 / ‖x i - x j‖))
  · rw [sum_range,sub_add_cancel]; refine (pairs F x ne).trans (sum_le_sum fun i _ => ?_)
    --> i : Fin 17;  x✝ : i ∈ univ
    --> ⊢ FF 1 (x i) + Ex 1 (x i) * ∑ j, 1 / ‖x i - x j‖ ≤ Ex 1 (x i) * (LL (x i) - bnd) + …
    rw [← Ex1,show FF 1 (x i) = Ex 1 (x i)*LL (x i) from rfl]
    --> ⊢ Ex 1 (x i) * LL (x i) + Ex 1 (x i) * ∑ j, 1 / ‖x i - x j‖ ≤ Ex 1 (x i) * (LL (x i) - bnd) + Ex 1 (x i) * (I + ∑ j, 1 / ‖x i - x j‖)
    linarith [mul_le_mul_of_nonneg_left hI (show 0 ≤ Ex 1 (x i) from (Real.exp_pos _).le)]
end
theorem main : Facts → Claim (0) ∧ ¬Claim (1.8431) :=
  fun F => ⟨lower,final F F.2.2.2.2.2.2.2.2.1⟩
```
